# The shift of BeH₂ in a weak magnetic field: bounds proved in Lean

## Problem

I want rigorous lower and upper bounds on the change in the energy of beryllium hydride (BeH₂) when a magnetic field is switched on, in hartree. The field is uniform, along z, and of strength 0.0068 in atomic units (one unit is 235,052 tesla). The change is the lowest energy with the field minus the lowest without it. In both, half of the spins point along z and half against it, so only the electrons' motion contributes. Otherwise the Hamiltonian is the nonrelativistic Coulomb one, with fixed point nuclei, and the energy includes their repulsion. The Lean file below gives their positions in bohr.

## Result

The exact value is between -0.00231961 and 0.00060911.

## The claim in Lean 4

```lean
import Mathlib

open MeasureTheory

abbrev Space := EuclideanSpace ℝ (Fin 3)

/-- `N` quantum particles: their masses, their potential energy, and a condition on their wave function. -/
structure Particles (N : ℕ) where
  mass : Fin N → ℝ
  potential : (Fin N → Space) → ℝ
  Allowed : ((Fin N → Space) → ℝ) → Prop

def Particles.IsState {N : ℕ} (S : Particles N) (ψ : (Fin N → Space) → ℝ) : Prop :=
  ContDiff ℝ (⊤ : ℕ∞) ψ ∧ HasCompactSupport ψ ∧ S.Allowed ψ ∧ ∫ x, ψ x ^ 2 = 1

noncomputable def kinetic {N : ℕ} (mass : Fin N → ℝ) (ψ : (Fin N → Space) → ℝ)
    (x : Fin N → Space) : ℝ :=
  ∑ i, ∑ k, fderiv ℝ ψ x (Pi.single i (EuclideanSpace.single k 1)) ^ 2 / (2 * mass i)

noncomputable def Particles.energy {N : ℕ} (S : Particles N) (ψ : (Fin N → Space) → ℝ) : ℝ :=
  ∫ x, (kinetic S.mass ψ x + S.potential x * ψ x ^ 2)

noncomputable def Particles.groundEnergy {N : ℕ} (S : Particles N) : ℝ :=
  sInf (S.energy '' {ψ | S.IsState ψ})

/-- The Pauli principle for electrons, of which the first `up` have spin up and the rest spin down. -/
def Pauli {N : ℕ} (up : ℕ) (ψ : (Fin N → Space) → ℝ) : Prop :=
  ∀ i j : Fin N, i ≠ j → (i.val < up ↔ j.val < up) → ∀ x, ψ (x ∘ Equiv.swap i j) = -ψ x

/-- The Coulomb energy of electrons at `x`, among nuclei given as (charge, position). -/
noncomputable def coulomb {N : ℕ} (nuclei : List (ℝ × Space)) (x : Fin N → Space) : ℝ :=
  ∑ i, ((∑ j ∈ Finset.Iio i, 1 / ‖x i - x j‖) - (nuclei.map fun n => n.1 / ‖x i - n.2‖).sum)

/-- The Coulomb repulsion of the nuclei, with each pair counted once. -/
noncomputable def nuclearRepulsion : List (ℝ × Space) → ℝ
  | [] => 0
  | n :: rest => (rest.map fun m => n.1 * m.1 / ‖n.2 - m.2‖).sum + nuclearRepulsion rest

/-- `N` electrons, `up` of them with spin up, among fixed nuclei. -/
noncomputable def molecule (N up : ℕ) (nuclei : List (ℝ × Space)) : Particles N where
  mass _ := 1
  potential x := coulomb nuclei x + nuclearRepulsion nuclei
  Allowed := Pauli up

/-- The same particles, with a further condition on their wave function. -/
def Particles.restrict {N : ℕ} (S : Particles N) (P : ((Fin N → Space) → ℝ) → Prop) : Particles N :=
  { S with Allowed := fun ψ => S.Allowed ψ ∧ P ψ }

/-- The same particles, with `V` added to their potential energy. -/
def Particles.perturb {N : ℕ} (S : Particles N) (V : (Fin N → Space) → ℝ) : Particles N :=
  { S with potential := fun x => S.potential x + V x }

/-- The energy levels, by the min-max principle. They are counted from 0, with multiplicity. -/
noncomputable def Particles.level {N : ℕ} (S : Particles N) (k : ℕ) : ℝ :=
  sInf {E | ∃ ψ : Fin (k + 1) → (Fin N → Space) → ℝ, ∀ c : Fin (k + 1) → ℝ, ∑ a, c a ^ 2 = 1 →
    S.IsState (∑ a, c a • ψ a) ∧ S.energy (∑ a, c a • ψ a) ≤ E}

noncomputable def mean {N : ℕ} (f ψ : (Fin N → Space) → ℝ) : ℝ :=
  ∫ x, f x * ψ x ^ 2

/-- The value of `A` in the ground state, or its least value if there are several: the lower limit of
`A ψ` as the energy of `ψ` tends to the lowest. -/
noncomputable def Particles.groundValue {N : ℕ} (S : Particles N) (A : ((Fin N → Space) → ℝ) → ℝ) : ℝ :=
  sSup {a | ∃ ε > 0, ∀ ψ, S.IsState ψ → S.energy ψ ≤ S.groundEnergy + ε → a ≤ A ψ}

/-- The lowest energy of particles of charge -1 in a magnetic field with vector potential `A`, without
their spins' energy. The wave function is complex. -/
noncomputable def Particles.magneticEnergy {N : ℕ} (S : Particles N) (A : Space → Space) : ℝ :=
  sInf {E | ∃ ψ : (Fin N → Space) → ℂ, ContDiff ℝ (⊤ : ℕ∞) ψ ∧ HasCompactSupport ψ ∧
    S.Allowed (fun x => (ψ x).re) ∧ S.Allowed (fun x => (ψ x).im) ∧ (∫ x, ‖ψ x‖ ^ 2) = 1 ∧
    E = ∫ x, ((∑ i, ∑ k, ‖fderiv ℝ ψ x (Pi.single i (EuclideanSpace.single k 1)) +
      Complex.I * (A (x i) k : ℝ) * ψ x‖ ^ 2 / (2 * S.mass i)) + S.potential x * ‖ψ x‖ ^ 2)}

/-- The lowest energy in a uniform field `B` along z, if `up` of the `N` electrons have spin along it. -/
noncomputable def energyInField (B : ℝ) (N up : ℕ) (nuclei : List (ℝ × Space)) : ℝ :=
  (molecule N up nuclei).magneticEnergy (fun r => !₂[-B * r 1 / 2, B * r 0 / 2, 0]) +
    B * ((up : ℝ) - (N : ℝ) / 2)

noncomputable def nuclei : List (ℝ × Space) :=
  [(4, !₂[0, 0, 0]), (1, !₂[0, 2.507, 0]), (1, !₂[0, -2.507, 0])]

noncomputable def quantity : ℝ :=
  energyInField 0.0068 6 3 nuclei - (molecule 6 3 nuclei).groundEnergy

def Claim (bound : ℝ) : Prop :=
  bound ≤ quantity
```

## Numerical facts

These assertions were checked in ball arithmetic. The proof assumes them, as the proposition `Facts` about exact real numbers, with their definitions in the namespace `Numerics`. A body of `...` stands for an array in the certificate.

```python
# Left out here: 88 repetitive lines, which define qm_gauss_derivative, qm_gauss_coefficient, qm_boys_down, qm_hermite_coulomb, qm_expansion, qm_product, qm_overlap, qm_slopes, qm_triple, qm_cell, qm_below_gaussian, qm_below_shell and more.

def sAd(x0: Nat) -> Real: ...
def sB(x0: Nat) -> Real: ...
def sC(x0: Nat) -> Real: ...
def pshd(x0: Nat) -> Nat: ...
def pa(x0: Nat) -> Nat: ...
def pb(x0: Nat) -> Nat: ...
def pc(x0: Nat) -> Nat: ...
def ktd(x0: Nat) -> Real: ...
def kU(x0: Nat) -> Real: ...
def kwd(x0: Nat) -> Real: ...
def kL(x0: Nat) -> Real: ...
def kL2(x0: Nat) -> Real: ...
def ftd(x0: Nat) -> Real: ...
def fcd(x0: Nat) -> Real: ...
def flen(x0: Nat) -> Nat: ...
def fi(x0: Nat, x1: Nat) -> Nat: ...
def fc(x0: Nat, x1: Nat) -> Real: ...
NS = sz(0) + 1
MO = sz(1)
NT = sz(2)
NP = sz(3)
def mr(n: Nat, k: Nat, P: Real, v: Real, a: Real, b: Real) -> Real:
    return a if n == 0 else mr(n - 1, k + 1, P, v, P * a + k * v * b, a)
def Gm(n: Nat, A: Real, B: Real, C: Real) -> Real:
    P = B / A
    return mr(n, 0, P, 1 / (2 * A), sqrt(pi / A) * exp(B * P - C), 0)
def I3(a: Nat, b: Nat, c: Nat, A: Real, B: Real, C: Real) -> Real:
    return Gm(a, A, 0, 0) * Gm(b, A, B, C) * Gm(c, A, 0, 0)
def G2(n: Nat, A: Real, B: Real, C: Real, m: Nat, D: Real, E: Real, F: Real, t: Real) -> Real:
    S = D + t
    return sum(choose(m, j) * (t / S) ** j * Gm(m - j, S, E, F) * Gm(n + j, A + t - t * t / S, B + t * E / S, C) for j in range(m+1))
def G2f(n: Nat, A: Real, B: Real, C: Real, m: Nat, D: Real, E: Real, F: Real, t: Real) -> Real:
    S = D + t
    r = t / S
    T = A + t - t * r
    U = B + r * E
    P = E / S
    Q = U / T
    v = 1 / (2 * S)
    w = 1 / (2 * T)
    return pi / sqrt(S * T) * exp(E * P - F + (U * Q - C)) * sum(choose(m, j) * r ** j * mr(m - j, 0, P, v, 1, 0) * mr(n + j, 0, Q, w, 1, 0) for j in range(m+1))
@table(NS)
def sA(s: Nat) -> Real:
    return max(sAd(s), 0.01)
@table(NP)
def psh(i: Nat) -> Nat:
    return pshd(i) % NS
def pA(i: Nat) -> Real:
    return sA(psh(i))
def pB(i: Nat) -> Real:
    return sB(psh(i))
def pC(i: Nat) -> Real:
    return sC(psh(i))
@table(42)
def kt(k: Nat) -> Real:
    return abs(ktd(k))
@table(23)
def ft(k: Nat) -> Real:
    return abs(ftd(k))
def kw(k: Nat) -> Real:
    return abs(kwd(k))
@table(3)
def cy(n: Nat) -> Real:
    return 0 if n == 0 else 2.507 if n == 1 else -2.507
@table(3)
def cz(n: Nat) -> Real:
    return real(4) if n == 0 else 1
def oa(t: Nat, a: Nat) -> Nat:
    return a - 2 if t == 1 else a + 2 if t == 2 else a
def ob(t: Nat, b: Nat) -> Nat:
    return b - 2 if t == 3 else b + 2 if t == 4 else b - 1 if t == 7 else b + 1 if t == 8 else b
def oc(t: Nat, c: Nat) -> Nat:
    return c - 2 if t == 5 else c + 2 if t == 6 else c
def ok(t: Nat, a: Nat, b: Nat, c: Nat, A: Real, B: Real, u: Real, v: Real, w: Real) -> Real:
    return A * (2 * (real(a) + b + c) + 3) - 2 * B * B + u if t == 0 else -real(a) * (a - 1) / 2 if t == 1 else -real(b) * (b - 1) / 2 if t == 3 else -real(c) * (c - 1) / 2 if t == 5 else w - 2 * A * A if t == 6 else -2 * B * b if t == 7 else 4 * A * B if t == 8 else v - 2 * A * A
def Ig(a: Nat, b: Nat, c: Nat, A: Real, B: Real, C: Real, t: Real, y: Real) -> Real:
    return I3(a, b, c, A + t, B + t * y, C + t * y * y)
def Sp(i: Nat, j: Nat, A: Real, B: Real, C: Real) -> Real:
    return I3(pa(i) + pa(j), pb(i) + pb(j), pc(i) + pc(j), (pA(i) + A) + (pA(j) + A), (pB(i) + B) + (pB(j) + B), (pC(i) + C) + (pC(j) + C))
def Tp(i: Nat, j: Nat, A: Real, B: Real, C: Real) -> Real:
    return sum(ok(t, pa(j), pb(j), pc(j), pA(j) + A, pB(j) + B, 0, 0, 0) * I3(pa(i) + oa(t, pa(j)), pb(i) + ob(t, pb(j)), pc(i) + oc(t, pc(j)), (pA(i) + A) + (pA(j) + A), (pB(i) + B) + (pB(j) + B), (pC(i) + C) + (pC(j) + C)) for t in range(9))
def Vp(i: Nat, j: Nat, A: Real, B: Real, C: Real, y: Real) -> Real:
    return sum(kL2(k) * Ig(pa(i) + pa(j), pb(i) + pb(j), pc(i) + pc(j), (pA(i) + A) + (pA(j) + A), (pB(i) + B) + (pB(j) + B), (pC(i) + C) + (pC(j) + C), kt(k), y) for k in range(33))

def ez(x0: Nat) -> Nat: ...
def edn(x0: Nat) -> Nat: ...
def eds(x0: Nat, x1: Nat) -> Nat: ...
def edlo(x0: Nat) -> Nat: ...
def edhi(x0: Nat) -> Nat: ...
def eux(x0: Nat) -> Nat: ...
def euy(x0: Nat) -> Nat: ...
def euz(x0: Nat) -> Nat: ...
def eulo(x0: Nat) -> Nat: ...
def euhi(x0: Nat) -> Nat: ...
def eun(x0: Nat, x1: Nat) -> Nat: ...
def eqlo(x0: Nat) -> Nat: ...
def eqhi(x0: Nat) -> Nat: ...
def erid(x0: Nat, x1: Nat) -> Nat: ...
def eri(x0: Nat) -> Nat: ...
def erq(x0: Nat) -> Nat: ...
def ehlo(x0: Nat) -> Nat: ...
def ehhi(x0: Nat) -> Nat: ...
def ewlo(x0: Nat) -> Nat: ...
def ewhi(x0: Nat) -> Nat: ...
def epi(x0: Nat, x1: Nat) -> Nat: ...
def ep1(x0: Nat) -> Nat: ...
def ep2(x0: Nat) -> Nat: ...
@table(ez(0))
def edA(d: Nat) -> Real:
    return sA(eds(d, 0)) + sA(eds(d, 1))
@table(ez(0))
def edB(d: Nat) -> Real:
    return sB(eds(d, 0)) + sB(eds(d, 1))
@table(ez(0))
def edC(d: Nat) -> Real:
    return sC(eds(d, 0)) + sC(eds(d, 1))
def em(i: Nat, j: Nat, u: Nat) -> Nat:
    return 1 if edn(eux(u)) == pa(i) + pa(j) and edn(euy(u)) == pb(i) + pb(j) and edn(euz(u)) == pc(i) + pc(j) and edA(eux(u)) == pA(i) + pA(j) and edA(euy(u)) == pA(i) + pA(j) and edA(euz(u)) == pA(i) + pA(j) and edB(eux(u)) == 0 and edB(euy(u)) == pB(i) + pB(j) and edB(euz(u)) == 0 and edC(eux(u)) == 0 and edC(euy(u)) == pC(i) + pC(j) and edC(euz(u)) == 0 else 0
assert all(em(fi(p, t), fi(q, s), eun(fi(p, t) - NT, fi(q, s) - NT)) == 1 for p in range(MO) for q in range(MO) for t in range(flen(p)) for s in range(flen(q)))
assert all((ep1(epi(p, q)) == p and ep2(epi(p, q)) == q) or (ep1(epi(p, q)) == q and ep2(epi(p, q)) == p) for p in range(MO) for q in range(MO))
def eXd(k: Nat, d: Nat, e: Nat) -> Real:
    return G2f(edn(d), edA(d), edB(d), edC(d), edn(e), edA(e), edB(e), edC(e), ft(k))
@table(23, ez(0), ez(1))
def eXt(k: Nat, d: Nat, e: Nat) -> Real:
    return eXd(k, d, edlo(d) + e) if edlo(d) + e < d + 1 else 0
def eX(k: Nat, d: Nat, e: Nat) -> Real:
    return eXt(k, d, e - edlo(d)) if edlo(d) <= e and e < d + 1 else eXd(k, d, e)
def eXX(k: Nat, d: Nat, e: Nat) -> Real:
    return eX(k, d, e) if e <= d else eX(k, e, d)
def eJd(u: Nat, v: Nat) -> Real:
    return sum((fcd(k)) * eXX(k, eux(u), eux(v)) * eXX(k, euy(u), euy(v)) * eXX(k, euz(u), euz(v)) for k in range(23))
@table(ez(2), ez(3))
def eJt(u: Nat, v: Nat) -> Real:
    return eJd(u, eulo(u) + v) if eulo(u) + v < euhi(u) else 0
def eJ(u: Nat, v: Nat) -> Real:
    return eJt(u, v - eulo(u)) if eulo(u) <= v and v < euhi(u) else eJd(u, v)
def eQd(r: Nat, v: Nat) -> Real:
    return sum(fc(erq(r), t) * eJ(eun(eri(r), fi(erq(r), t) - NT), v) for t in range(flen(erq(r))))
@table(ez(4), ez(3))
def eQt(r: Nat, v: Nat) -> Real:
    return eQd(r, eqlo(r) + v) if eqlo(r) + v < eqhi(r) else 0
def eQ(r: Nat, v: Nat) -> Real:
    return eQt(r, v - eqlo(r)) if eqlo(r) <= v and v < eqhi(r) else eQd(r, v)
def eQQ(i: Nat, q: Nat, v: Nat) -> Real:
    return eQ(erid(i, q), v) if eri(erid(i, q)) == i and erq(erid(i, q)) == q else sum(fc(q, t) * eJ(eun(i, fi(q, t) - NT), v) for t in range(flen(q)))
def eHd(a: Nat, v: Nat) -> Real:
    return sum(fc(ep1(a), t) * eQQ(fi(ep1(a), t) - NT, ep2(a), v) for t in range(flen(ep1(a))))
@table(ez(5), ez(3))
def eHt(a: Nat, v: Nat) -> Real:
    return eHd(a, ehlo(a) + v) if ehlo(a) + v < ehhi(a) else 0
def eH(a: Nat, v: Nat) -> Real:
    return eHt(a, v - ehlo(a)) if ehlo(a) <= v and v < ehhi(a) else eHd(a, v)
def eWd(a: Nat, b: Nat) -> Real:
    return sum(fc(ep1(b), t) * sum(fc(ep2(b), s) * eH(a, eun(fi(ep1(b), t) - NT, fi(ep2(b), s) - NT)) for s in range(flen(ep2(b)))) for t in range(flen(ep1(b))))
@table(ez(5), ez(6))
def eWt(a: Nat, b: Nat) -> Real:
    return eWd(a, ewlo(a) + b) if ewlo(a) + b < min(ewhi(a), a + 1) else 0
def eW(a: Nat, b: Nat) -> Real:
    return eWt(a, b - ewlo(a)) if ewlo(a) <= b and b < min(ewhi(a), a + 1) else eWd(a, b)
def eE(p: Nat, q: Nat, r: Nat, s: Nat) -> Real:
    return eW(epi(p, q), epi(r, s)) if epi(r, s) <= epi(p, q) else eW(epi(r, s), epi(p, q))

def meshd(x0: Nat) -> Real: ...
def pv(x0: Nat) -> Real: ...
def kE(x0: Nat, x1: Nat) -> Real: ...
def bg(c: Real, a: Real, r: Real, R: Real, k: Nat) -> Real:
    return (c if k == 0 else 0) if a == 0 else qm_below_gaussian(c, a, 8, r, R, k)
@table(5001)
def mesh(i: Nat) -> Real:
    return 0 if i == 0 or i == 5000 else meshd(i)
def c1(r: Real, R: Real, k: Nat) -> Real:
    return qm_below_poles(0.0000015, -1, 8, r, R, k) + sum(bg(kU(j) + kw(j), kt(j), r, R, k) for j in range(33))
assert all(0 <= c1(mesh(i), mesh(i + 1), 0) + sum(min(0, c1(mesh(i), mesh(i + 1), k + 1)) for k in range(8)) for i in range(5000))
def c2(r: Real, R: Real, k: Nat) -> Real:
    return qm_below_poles(0, 1, 8, r, R, k) + sum(bg(-kL(j), kt(j), r, R, k) for j in range(33))
assert all(0 <= c2(mesh(i), mesh(i + 1), 0) + sum(min(0, c2(mesh(i), mesh(i + 1), k + 1)) for k in range(8)) for i in range(5000))
def c3(r: Real, R: Real, k: Nat) -> Real:
    return qm_below_poles(0, 1, 8, r, R, k) + sum(bg(-kL2(j), kt(j), r, R, k) for j in range(33))
assert all(0 <= c3(mesh(i), mesh(i + 1), 0) + sum(min(0, c3(mesh(i), mesh(i + 1), k + 1)) for k in range(8)) for i in range(5000))
def c4(r: Real, R: Real, k: Nat) -> Real:
    return sum(bg(kL(j) - kw(j), kt(j), r, R, k) for j in range(33))
assert all(-0.00003 <= c4(mesh(i), mesh(i + 1), 0) + sum(min(0, c4(mesh(i), mesh(i + 1), k + 1)) for k in range(8)) for i in range(5000))
def c5(r: Real, R: Real, k: Nat) -> Real:
    return sum(bg(0.00003 * fcd(j), ft(j), r, R, k) for j in range(23)) + sum(sum(bg((kL(j) - kw(j)) * fcd(l), kt(j) + ft(l), r, R, k) for j in range(33)) for l in range(23))
assert all(1 <= c5(mesh(i), mesh(i + 1), 0) + sum(min(0, c5(mesh(i), mesh(i + 1), k + 1)) for k in range(8)) for i in range(5000))
def c6(r: Real, R: Real, k: Nat) -> Real:
    return sum(bg(0.94 * 6.6 * kL2(j), kt(j) + 0.009, r, R, k) for j in range(33)) + sum(bg(-6 / 0.999919 * kU(j), kt(j), r, R, k) for j in range(33)) + qm_below_gaussian(-0.94 * 0.6545, 0.009, 8, r, R, k)
assert all(-0.056 <= c6(mesh(i), mesh(i + 1), 0) + sum(min(0, c6(mesh(i), mesh(i + 1), k + 1)) for k in range(8)) for i in range(5000))
def c7(r: Real, R: Real, k: Nat) -> Real:
    return sum(bg(kE(0, j), kt(33 + j) - kt(33), r, R, k) for j in range(9))
assert all(0 <= c7(mesh(i), mesh(i + 1), 0) + sum(min(0, c7(mesh(i), mesh(i + 1), k + 1)) for k in range(8)) for i in range(5000))
def c8(r: Real, R: Real, k: Nat) -> Real:
    return sum(bg(kE(1, j), kt(33 + j) - kt(33), r, R, k) for j in range(9))
assert all(0 <= c8(mesh(i), mesh(i + 1), 0) + sum(min(0, c8(mesh(i), mesh(i + 1), k + 1)) for k in range(8)) for i in range(5000))
def c9(r: Real, R: Real, k: Nat) -> Real:
    return sum(bg(-kE(0, j), kt(33 + j), r, R, k) for j in range(9))
assert all(-pv(0) <= c9(mesh(i), mesh(i + 1), 0) + sum(min(0, c9(mesh(i), mesh(i + 1), k + 1)) for k in range(8)) for i in range(5000))
def c10(r: Real, R: Real, k: Nat) -> Real:
    return qm_below_gaussian(-0.94 * 76.7, 0.009, 8, r, R, k) + qm_below_shell(-0.94, 0.009, 8, r, R, k)
assert all(-76.7 <= c10(mesh(i), mesh(i + 1), 0) + sum(min(0, c10(mesh(i), mesh(i + 1), k + 1)) for k in range(8)) for i in range(5000))
assert all(kt(33) <= kt(33 + j) for j in range(9)) and pv(3) ** 2 <= 0.005
@table(2, 2000001)
def Eup(e: Nat, i: Nat) -> Real:
    return sum(max(kE(e, j) * exp(-kt(33 + j) * (i / 4000)), kE(e, j) * exp(-kt(33 + j) * ((i + 1) / 4000)) if i < 2000000 else 0) for j in range(9))
def hl(i: Nat, x: Real) -> Real:
    return min(i / 4000 * x, (i + 1) / 4000 * x)
def ag1(al: Real, i: Nat) -> Real:
    return hl(i, al * (0.999919 * (pv(0) - Eup(0, i)) - pv(1))) - 4.5 * al
def agok(al: Real, ka: Real, c: Real, m: Real, d: Real) -> Nat:
    return 1 if 0 <= al and 0 < ka and 0 <= m and 0 <= al * (0.999919 * (pv(0) - Eup(0, 2000000)) - pv(1)) and 0 <= ag1(al, 2000000) and 0 <= hl(2000000, ag1(al, 2000000)) - c and all(m * Eup(1, i) - d <= hl(i, hl(i, ag1(al, i)) - c) + ka * (0.999919 * (pv(0) - Eup(0, i)) - pv(1) / 6) for i in range(2000001)) else 0

def aS(n: Nat, p: Nat, q: Nat) -> Real:
    return sum(fc(p, t) * Sp(fi(p, t), fi(q, s), -0.0045, -0.0045 * cy(n), -0.0045 * cy(n) * cy(n)) * fc(q, s) for t in range(flen(p)) for s in range(flen(q)))
def aH(n: Nat, p: Nat) -> Real:
    return sum(fc(p, t) * (Tp(fi(p, t), fi(p, s), -0.0045, -0.0045 * cy(n), -0.0045 * cy(n) * cy(n)) + -6.6 * Vp(fi(p, t), fi(p, s), -0.0045, -0.0045 * cy(n), -0.0045 * cy(n) * cy(n), cy(n))) * fc(p, s) for t in range(flen(p)) for s in range(flen(p)))
@table(3, 55, 55)
def aSt(n: Nat, i: Nat, j: Nat) -> Real:
    return aS(n, MO + (55 * n + i), MO + (55 * n + j))
assert all(psd(55, lambda i, j: (real(1) if i == j else 0) - aSt(n, i, j)) for n in range(3))
assert all(show(sum(aH(n, MO + (55 * n + j)) + 0.605 * aSt(n, j, j) for j in range(55))) <= 0.0275 - 75.625 for n in range(3))

def nb(x0: Nat) -> Nat: ...
def bP(x0: Nat, x1: Nat) -> Nat: ...
def bQ(x0: Nat, x1: Nat) -> Nat: ...
def yr(x0: Nat) -> Nat: ...
def yd(x0: Nat, x1: Nat, x2: Nat) -> Real: ...
def yu(x0: Nat, x1: Nat) -> Nat: ...
def yg(x0: Nat, x1: Nat) -> Nat: ...
def ynn(x0: Nat, x1: Nat) -> Nat: ...
def yl(x0: Nat, x1: Nat) -> Nat: ...
def yi(x0: Nat, x1: Nat) -> Nat: ...
def ysg(x0: Nat, x1: Nat) -> Nat: ...
def ysc(x0: Nat, x1: Nat) -> Real: ...
def obit(x0: Nat, x1: Nat) -> Nat: ...
def fm(x0: Nat, x1: Nat, x2: Nat) -> Nat: ...
@table(8, sz(15), sz(14))
def Yv(b: Nat, k: Nat, a: Nat) -> Real:
    return (-1 if ysg(b, k) == 1 and bP(b, a) < bQ(b, a) else real(1)) * ysc(b, a) * yd(b, k, yu(b, a))
assert all((obit(bP(b, a), k) + obit(bQ(b, a), k)) % 2 == b // 2 ** k % 2 and bP(b, a) < MO and bQ(b, a) < MO for b in range(8) for a in range(nb(b)) for k in range(3))
assert all(fm(k, p, t) < flen(p) and fm(k, p, fm(k, p, t)) == t and pa(fi(p, fm(k, p, t))) == pa(fi(p, t)) and pb(fi(p, fm(k, p, t))) == pb(fi(p, t)) and pc(fi(p, fm(k, p, t))) == pc(fi(p, t)) and pA(fi(p, fm(k, p, t))) == pA(fi(p, t)) and pC(fi(p, fm(k, p, t))) == pC(fi(p, t)) and pB(fi(p, fm(k, p, t))) == (-1 if k == 1 else real(1)) * pB(fi(p, t)) and (-1) ** obit(p, k) * fc(p, fm(k, p, t)) == fc(p, t) * (-1) ** (pa(fi(p, t)) if k == 0 else pb(fi(p, t)) if k == 1 else pc(fi(p, t))) for k in range(3) for p in range(MO) for t in range(flen(p)))
@table(8, sz(14), sz(14))
def FB(b: Nat, a: Nat, c: Nat) -> Real:
    return eE(bP(b, a), bP(b, c), bQ(b, a), bQ(b, c)) if a < nb(b) and c < nb(b) else 0
@table(8, sz(15), sz(14))
def FY(b: Nat, l: Nat, a: Nat) -> Real:
    return sum(Yv(b, l, yl(yg(b, l), t)) * FB(b, a, yl(yg(b, l), t)) for t in range(ynn(b,l))) if l < yr(b) and a < nb(b) else 0
assert all(psd(yr(2 * b + c), lambda k, l: (real(1) if k == l else 0) - sum(Yv(2 * b + c, k, yl(yg(2 * b + c, k), t)) * FY(2 * b + c, l, yl(yg(2 * b + c, k), t)) for t in range(ynn(2*b+c,k)))) for b in range(4) for c in range(2))
assert all(all(yl(yg(b, k), t) < nb(b) and yi(yg(b, k), yl(yg(b, k), t)) == t for t in range(ynn(b,k))) and all(Yv(b, k, a) == 0 or (yi(yg(b, k), a) < ynn(b, k) and yl(yg(b, k), yi(yg(b, k), a)) == a) for a in range(nb(b))) for b in range(8) for k in range(yr(b)))
@table(8, sz(14), sz(14))
def WW(b: Nat, a: Nat, c: Nat) -> Real:
    return sum(Yv(b, k, a) * Yv(b, k, c) for k in range(yr(b))) if c <= a and a < nb(b) else 0

def sp(x0: Nat, x1: Nat) -> Nat: ...
def qs(x0: Nat, x1: Nat) -> Nat: ...
def xs(x0: Nat, x1: Nat) -> Nat: ...
def xe(x0: Nat) -> Nat: ...
def yo(x0: Nat) -> Nat: ...
def ys(x0: Nat) -> Nat: ...
def yn(x0: Nat) -> Nat: ...
def us(x0: Nat) -> Nat: ...
def ua(x0: Nat) -> Nat: ...
def ub(x0: Nat) -> Nat: ...
def uc(x0: Nat) -> Nat: ...
def u2(x0: Nat) -> Nat: ...
def uoff(x0: Nat) -> Nat: ...
def mi(x0: Nat, x1: Nat, x2: Nat) -> Nat: ...
@table(sz(7))
def qA(s: Nat) -> Real:
    return sA(qs(s, 0)) + sA(qs(s, 1))
@table(sz(7))
def qB(s: Nat) -> Real:
    return sB(qs(s, 0)) + sB(qs(s, 1))
@table(sz(7))
def qC(s: Nat) -> Real:
    return sC(qs(s, 0)) + sC(qs(s, 1))
@table(sz(8))
def xA(s: Nat) -> Real:
    return sA(xs(s, 0)) + sA(xs(s, 1))
assert all(qA(sp(s, t)) == sA(s) + sA(t) and qB(sp(s, t)) == sB(s) + sB(t) and qC(sp(s, t)) == sC(s) + sC(t) and xA(xe(sp(s, t))) == sA(s) + sA(t) for s in range(NS) for t in range(NS))
@table(42, 3)
def wz(k: Nat, n: Nat) -> Real:
    return cz(n) if k < 33 else 1 if n == 0 else 0
@table(3, 42)
def vc(p: Nat, k: Nat) -> Real:
    return -kU(k) / 0.999919 if k < 33 else kE(p, k - 33) if p < 2 else 0
@table(sz(8), 17)
def X0(s: Nat, n: Nat) -> Real:
    return Gm(n, xA(s), 0, 0)
@table(sz(7), 17)
def Y0(s: Nat, n: Nat) -> Real:
    return Gm(n, qA(s), qB(s), qC(s))
@table(sz(8), 15, 42)
def X1(s: Nat, n: Nat, k: Nat) -> Real:
    return Gm(n, xA(s) + kt(k), 0, 0)
def Yg(n: Nat, A: Real, B: Real, C: Real, k: Nat) -> Real:
    return sum(wz(k, m) * Gm(n, A + kt(k), B + kt(k) * cy(m), C + kt(k) * cy(m) * cy(m)) for m in range(3))
@table(sz(7), 15, 42)
def Y1(s: Nat, n: Nat, k: Nat) -> Real:
    return Yg(n, qA(s), qB(s), qC(s), k)
@table(sz(11), 13, 42, 42)
def X2(s: Nat, n: Nat, k: Nat, l: Nat) -> Real:
    return Gm(n, xA(s) + kt(k) + kt(l), 0, 0)
@table(42, 3)
def ky(k: Nat, m: Nat) -> Real:
    return kt(k) * cy(m)
@table(42, 3)
def kyy(k: Nat, m: Nat) -> Real:
    return kt(k) * cy(m) * cy(m)
def Y2g(n: Nat, A: Real, B: Real, C: Real, v: Real, R: Real) -> Real:
    P = B / A
    return mr(n, 0, P, v, R * exp(B * P - C), 0)
def Y2d(s: Nat, n: Nat, k: Nat, l: Nat) -> Real:
    return sum(wz(k, m) * Yg(n, qA(s) + kt(k), qB(s) + kt(k) * cy(m), qC(s) + kt(k) * cy(m) * cy(m), l) for m in range(3))
def Y2f(s: Nat, n: Nat, k: Nat, l: Nat) -> Real:
    S = qA(s) + kt(k) + kt(l)
    v = 1 / (2 * S)
    R = sqrt(pi / S)
    return sum(wz(k, m) * sum(wz(l, j) * Y2g(n, S, qB(s) + ky(k, m) + ky(l, j), qC(s) + kyy(k, m) + kyy(l, j), v, R) for j in range(3 if l < 33 else 1)) for m in range(3 if k < 33 else 1))
@table(sz(10), 42, 42)
def Y2t(u: Nat, k: Nat, l: Nat) -> Real:
    return Y2f(ys(u), yn(u), k, l) if l <= k else 0
def Y2(s: Nat, n: Nat, k: Nat, l: Nat) -> Real:
    return Y2t(yo(s) + n, max(k, l), min(k, l)) if ys(yo(s) + n) == s and yn(yo(s) + n) == n else Y2d(s, n, k, l)
def m0(s: Nat, a: Nat, b: Nat, c: Nat) -> Real:
    return X0(xe(s), a) * Y0(s, b) * X0(xe(s), c)
def m1d(p: Nat, s: Nat, a: Nat, b: Nat, c: Nat) -> Real:
    return sum(vc(p, k) * (X1(xe(s), a, k) * Y1(s, b, k) * X1(xe(s), c, k)) for k in range(42))
@table(3, sz(9))
def m1t(p: Nat, u: Nat) -> Real:
    return m1d(p, us(u), ua(u), ub(u), uc(u)) if 0 < u2(u) else 0
def m1(p: Nat, s: Nat, a: Nat, b: Nat, c: Nat) -> Real:
    u = uoff(s) + mi(a, b, c)
    return m1t(p, u) if 0 < u2(u) and us(u) == s and ua(u) == a and ub(u) == b and uc(u) == c else m1d(p, s, a, b, c)
def m2d(p: Nat, s: Nat, a: Nat, b: Nat, c: Nat) -> Real:
    return sum(vc(p, k) * sum(vc(p, l) * (X2(xe(s), a, k, l) * Y2(s, b, k, l) * X2(xe(s), c, k, l)) for l in range(42)) for k in range(42))
@table(3, sz(9))
def m2t(p: Nat, u: Nat) -> Real:
    return m2d(p, us(u), ua(u), ub(u), uc(u)) if 1 < u2(u) else 0
def m2(p: Nat, s: Nat, a: Nat, b: Nat, c: Nat) -> Real:
    u = uoff(s) + mi(a, b, c)
    return m2t(p, u) if 1 < u2(u) and us(u) == s and ua(u) == a and ub(u) == b and uc(u) == c else m2d(p, s, a, b, c)
def hq(h: Nat) -> Nat:
    return 0 if h < 2 else h - 1
def hc0(h: Nat) -> Real:
    return 0.078 if h < 2 else 0.07 + 39 * pv(3) ** 2 if h == 2 else 0.07
def hc1(h: Nat) -> Real:
    return 0.0068 ** 2 / 8 if h == 1 else pv(3) ** 2 / 2 if h == 2 else 0
def hc2(h: Nat) -> Real:
    return pv(3) ** 2 / 2 if h == 2 else 0
def en(k: Nat) -> Nat:
    return 9 if k == 0 else 3 if k == 1 else 1
@table(3, NP, 9)
def ea(k: Nat, i: Nat, t: Nat) -> Nat:
    return oa(t, pa(i)) if k == 0 else (pa(i) - 1 if t == 2 else pa(i) + 1) if k == 1 else pa(i)
@table(3, NP, 9)
def ebb(k: Nat, i: Nat, t: Nat) -> Nat:
    return ob(t, pb(i)) if k == 0 else (pb(i) - 1 if t == 0 else pb(i) if t == 1 else pb(i) + 1) if k == 1 else pb(i)
@table(3, NP, 9)
def ec(k: Nat, i: Nat, t: Nat) -> Nat:
    return oc(t, pc(i)) if k == 0 else pc(i)
@table(4, 3, NP, 9)
def ek(h: Nat, k: Nat, i: Nat, t: Nat) -> Real:
    return ok(t, pa(i), pb(i), pc(i), pA(i), pB(i), hc0(h), hc1(h), hc2(h)) if k == 0 else (pb(i) / 2 if t == 0 else pB(i) if t == 1 else -real(pa(i)) / 2) if k == 1 else 1
def VK(h: Nat, i: Nat, k: Nat, j: Nat) -> Real:
    return sum(ek(h, k, j, t) * m1(hq(h), sp(psh(i), psh(j)), pa(i) + ea(k, j, t), pb(i) + ebb(k, j, t), pc(i) + ec(k, j, t)) for t in range(en(k)))
def GG(h: Nat, k: Nat, i: Nat, l: Nat, j: Nat) -> Real:
    return sum(ek(h, k, i, t) * sum(ek(h, l, j, s) * m0(sp(psh(i), psh(j)), ea(k, i, t) + ea(l, j, s), ebb(k, i, t) + ebb(l, j, s), ec(k, i, t) + ec(l, j, s)) for s in range(en(l))) for t in range(en(k))) + (VK(h, i, l, j) if k == 0 else 0) + (VK(h, j, k, i) if l == 0 else 0) + (m2(hq(h), sp(psh(i), psh(j)), pa(i) + pa(j), pb(i) + pb(j), pc(i) + pc(j)) if k == 0 and l == 0 else 0)
@table(4, 3, NP, 2, NT)
def GTt(h: Nat, k: Nat, i: Nat, l: Nat, j: Nat) -> Real:
    return GG(h, k, i, l, j) if k == 2 or i < NT else 0
def GT(h: Nat, k: Nat, i: Nat, l: Nat, j: Nat) -> Real:
    return GTt(h, k, i, l, j) if k == 2 or i < NT else GG(h, k, i, l, j)

def wl4(x0: Nat) -> Nat: ...
def wo4(x0: Nat) -> Nat: ...
def wid(x0: Nat, x1: Nat, x2: Nat) -> Nat: ...
def wraw(x0: Nat, x1: Nat, x2: Nat, x3: Nat) -> Real: ...
def wti(x0: Nat, x1: Nat, x2: Nat) -> Nat: ...
def wtv(x0: Nat, x1: Nat, x2: Nat) -> Real: ...
def wcl(x0: Nat, x1: Nat, x2: Nat) -> Nat: ...
def YY(x0: Nat, x1: Nat, x2: Nat, x3: Nat) -> Real: ...
def AA(x0: Nat, x1: Nat, x2: Nat) -> Real: ...
NF = MO + 165
@table(3, 2, 2 * NF)
def wl(e: Nat, c: Nat, a: Nat) -> Nat:
    return wl4(wid(e, c, a))
@table(3, 2, 2 * NF)
def wo(e: Nat, c: Nat, a: Nat) -> Nat:
    return wo4(wid(e, c, a))
@table(3, 2, 2 * NF, sz(12))
def wc(e: Nat, c: Nat, a: Nat, t: Nat) -> Real:
    return sum(wtv(wcl(e, c, a) % 4, t, k) * wraw(e, c, a, wti(wcl(e, c, a) % 4, t, k)) for k in range(sz(13)))
def hh(e: Nat, c: Nat) -> Nat:
    return e if e < 2 else 2 + c
def rb(e: Nat) -> Real:
    return 0 if e == 0 else 0.0068 if e == 1 else pv(3)
def sb(e: Nat, c: Nat) -> Real:
    return rb(e) if c == 0 else -rb(e)
@table(4, 3, NP, 2, 5)
def ZZ(h: Nat, k: Nat, i: Nat, l: Nat, w: Nat) -> Real:
    return 1 if (pa(i) + pa(wo4(w)) + k + l) % 2 == 0 and (pc(i) + pc(wo4(w))) % 2 == 0 else sum(abs(GT(h, k, i, l, wo4(w) + t)) for t in range(wl4(w))) if k == 2 or i < NT else 0
def GS(e: Nat, c: Nat, a: Nat, h: Nat, k: Nat, i: Nat, l: Nat) -> Real:
    return 0 if ZZ(h, k, i, l, wid(e, c, a)) == 0 else sum(wc(e, c, a, t) * GT(h, k, i, l, wo(e, c, a) + t) for t in range(wl(e,c,a)))
@table(3, 2, 3, NP, 2 * NF)
def GC(e: Nat, c: Nat, k: Nat, i: Nat, a: Nat) -> Real:
    return (GS(e, c, a, hh(e, c), k, i, 0) + sb(e, c) * GS(e, 1 - c, a, hh(e, c), k, i, 1)) if k == 2 or i < NT else 0
assert all(wo(e, c, a) + wl(e, c, a) <= NT for e in range(3) for c in range(2) for a in range(2*NF))
def HH(e: Nat, c: Nat, a: Nat, b: Nat) -> Real:
    return sum(wc(e, c, a, t) * GC(e, c, 0, wo(e, c, a) + t, b) for t in range(wl(e,c,a))) + sb(e, c) * sum(wc(e, 1 - c, a, t) * GC(e, c, 1, wo(e, 1 - c, a) + t, b) for t in range(wl(e,1-c,a)))
def WH(e: Nat, c: Nat, a: Nat, b: Nat) -> Real:
    return sum(wc(e, c, a, t) * GC(e, c, 2, wo(e, c, a) + t, b) for t in range(wl(e,c,a)))
@table(3, 2, NF, 2 * NF)
def FH(e: Nat, c: Nat, p: Nat, a: Nat) -> Real:
    return sum(fc(p, t) * GC(e, c, 2, fi(p, t), a) for t in range(flen(p)))
@table(NP, NF)
def SF(i: Nat, p: Nat) -> Real:
    return sum(fc(p, t) * GG(0, 2, i, 2, fi(p, t)) for t in range(flen(p)))
@table(NF, NF)
def SS(p: Nat, q: Nat) -> Real:
    return sum(fc(p, t) * SF(fi(p, t), q) for t in range(flen(p)))
def In(c: Nat, p: Nat, a: Nat) -> Real:
    return real(1) if a == c * NF + p else 0
@table(3, 2, NF, 2 * NF)
def EE(e: Nat, c: Nat, p: Nat, a: Nat) -> Real:
    return In(c, p, a) - sum(wc(e, c, a, t) * SF(wo(e, c, a) + t, p) for t in range(wl(e,c,a)))
@table(3, 2, NF, 2 * NF)
def FR(e: Nat, c: Nat, p: Nat, a: Nat) -> Real:
    return FH(e, c, p, a) - sum(YY(e, c, q, a) * SS(p, q) for q in range(NF))
def RR(e: Nat, c: Nat, a: Nat, b: Nat) -> Real:
    return HH(e, c, a, b) - sum(YY(e, c, p, b) * FH(e, c, p, a) for p in range(NF)) - sum(YY(e, c, p, a) * FR(e, c, p, b) for p in range(NF))
@table(3, 2, MO, 2 * NF)
def AI(e: Nat, c: Nat, p: Nat, a: Nat) -> Real:
    return sum(AA(hq(hh(e, c)), p, q) * In(c, q, a) for q in range(MO))
def Mc(e: Nat, c: Nat, a: Nat, b: Nat) -> Real:
    return WH(e, c, a, b) + 2 * sum(YY(e, c, p, a) * EE(e, c, p, b) for p in range(NF)) - 210 * sum(EE(e, c, MO + p, a) * EE(e, c, MO + p, b) for p in range(165)) - 1 / 0.012 * RR(e, c, a, b) - 1 / 0.999919 * sum(In(c, p, a) * AI(e, c, p, b) for p in range(MO))
assert all(psd(2 * NF, lambda a, b: Mc(e, 0, a, b) + Mc(e, 1, a, b)) for e in range(3))

def blk(x0: Nat, x1: Nat) -> Nat: ...
def pl(x0: Nat, x1: Nat) -> Nat: ...
def lb(x0: Nat, x1: Nat, x2: Nat) -> Nat: ...
def lp(x0: Nat, x1: Nat, x2: Nat) -> Nat: ...
def lr(x0: Nat, x1: Nat, x2: Nat) -> Nat: ...
def ld(x0: Nat, x1: Nat) -> Real: ...
def lo(x0: Nat, x1: Nat, x2: Nat) -> Nat: ...
def lsc(x0: Nat, x1: Nat, x2: Nat, x3: Nat) -> Real: ...
def lm(x0: Nat, x1: Nat, x2: Nat) -> Real: ...
def cL(x0: Nat, x1: Nat, x2: Nat, x3: Nat) -> Real: ...
def cs(x0: Nat, x1: Nat) -> Real: ...
assert all(blk(p, q) < 8 and pl(p, q) < nb(blk(p, q)) and bP(blk(p, q), pl(p, q)) == p and bQ(blk(p, q), pl(p, q)) == q for p in range(MO) for q in range(MO))
assert all(blk(bP(b, a), bQ(b, a)) == b and pl(bP(b, a), bQ(b, a)) == a for b in range(8) for a in range(nb(b)))
def dl(p: Nat, q: Nat) -> Real:
    return real(1) if p == q else 0
assert psd(2 * MO, lambda p, q: dl(p, q) - dl(p % 2, q % 2) * SS(p // 2, q // 2))
assert psd(MO, lambda p, q: dl(p, q) - SS(p, q))
def LG(e: Nat, j: Nat, b: Nat, a: Nat, c: Nat) -> Real:
    return sum(ld(lo(e, j, b) + k, a) * ld(lo(e, j, b) + k, c) for k in range(lr(e,j,b))) * lsc(e, j, b, a) * lsc(e, j, b, c)
@table(3, 2, 8, sz(16), sz(16))
def LT(e: Nat, j: Nat, b: Nat, a: Nat, c: Nat) -> Real:
    return LG(e, j, b, a, c) if c <= a else 0
@table(3, 8, sz(17), sz(17))
def LQ(e: Nat, b: Nat, a: Nat, c: Nat) -> Real:
    return LG(e, 2, b, a, c)
def XX(e: Nat, j: Nat, p: Nat, q: Nat, r: Nat, s: Nat) -> Real:
    b = lb(j, p, q)
    a = lp(j, p, q)
    c = lp(j, r, s)
    return (LQ(e, b, a, c) if j == 2 else LT(e, j, b, a, c) if c <= a else LT(e, j, b, c, a)) if b < 8 and lb(j, r, s) == b else 0
@table(3, 2, MO, MO)
def XC(e: Nat, j: Nat, p: Nat, r: Nat) -> Real:
    return sum(cL(e, j, p, k) * cL(e, j, r, k) for k in range(MO))
def xN(e: Nat) -> Real:
    return abs(cs(e, 0))
def xO(e: Nat) -> Real:
    return abs(cs(e, 1)) if e == 2 else 0
def KK(e: Nat, p: Nat, q: Nat, r: Nat, s: Nat) -> Real:
    return XX(e, 0, p, r, s, q) - (2 * XX(e, 1, p, s, r, q) + XX(e, 1, p, r, s, q)) + XX(e, 2, r, s, p, q) + (XC(e, 1, r, p) - XC(e, 0, p, r) + xN(e) * dl(p, r)) * dl(q, s)
@table(3, MO, MO)
def Xm(e: Nat, p: Nat, q: Nat) -> Real:
    return sum((XX(e, 0, p, q, r, s) + XX(e, 0, r, s, p, q)) * lm(e, r, s) for r in range(MO) for s in range(MO))
def trH(e: Nat) -> Real:
    return sum(XC(e, 1, p, p) for p in range(MO))
def K1(e: Nat, p: Nat, r: Nat) -> Real:
    return sum(XX(e, 0, p, q, r, q) + 3 * XX(e, 1, p, q, r, q) - 2 * XX(e, 2, q, r, q, p) - 2 * XX(e, 2, r, q, p, q) + XX(e, 2, q, r, p, q) + XX(e, 2, r, q, q, p) for q in range(MO)) - Xm(e, p, r) + 5 * XC(e, 0, p, r) - 5 * XC(e, 1, r, p) - (2 * trH(e) + 10 * xN(e) + xO(e) * dl((obit(p, 0) + obit(p, 2)) % 2, 0)) * dl(p, r)
def K0(e: Nat) -> Real:
    return sum(XX(e, 0, p, q, r, s) * (lm(e, p, q) * lm(e, r, s)) for p in range(MO) for q in range(MO) for r in range(MO) for s in range(MO)) + sum(4 * XX(e, 2, p, q, p, q) - 2 * XX(e, 2, p, q, q, p) for p in range(MO) for q in range(MO)) + 12 * trH(e) + 30 * xN(e) + 5 * xO(e)
assert all(blk(p, q) == blk(r, s) or KK(e, p, q, r, s) + KK(e, q, p, s, r) == 0 for e in range(3) for p in range(MO) for q in range(MO) for r in range(MO) for s in range(MO))
assert all(psd(MO, lambda p, r: AA(e, p, r) - K1(e, p, r)) and show(K0(e)) <= pv(4 + e) for e in range(3))
def RM(e: Nat, b: Nat, a: Nat, c: Nat) -> Real:
    return WW(b, max(a, c), min(a, c)) - (KK(e, bP(b, a), bQ(b, a), bP(b, c), bQ(b, c)) + KK(e, bQ(b, a), bP(b, a), bQ(b, c), bP(b, c)))
assert all(psd(nb(2 * b + d), lambda a, c: RM(e, 2 * b + d, a, c)) for e in range(3) for b in range(4) for d in range(2))

def tp(x0: Nat) -> Nat: ...
def tlo(x0: Nat) -> Nat: ...
def tlen(x0: Nat) -> Nat: ...
def tC(x0: Nat, x1: Nat) -> Real: ...
def od(x0: Nat, x1: Nat) -> Nat: ...
def cv(x0: Nat) -> Real: ...
MT = sz(4)
TP = sz(5)
ND = sz(6)
@table(TP, TP)
def tS(i: Nat, j: Nat) -> Real:
    return Sp(tp(i), tp(j), 0, 0, 0)
@table(MT, TP)
def tSC(i: Nat, p: Nat) -> Real:
    return sum(tS(p, q) * tC(i, q) for q in range(TP))
@table(MT, MT)
def tGW(i: Nat, j: Nat) -> Real:
    return sum(tC(j, p) * tSC(i, p) for p in range(TP)) - sum(tGW(k, j) * tGW(k, i) / tGW(k, k) for k in range(i)) if i <= j else 0
@table(MT, TP)
def tU(i: Nat, p: Nat) -> Real:
    return (tC(i, p) - sum(tGW(k, i) / sqrt(tGW(k, k)) * tU(k, p) for k in range(i))) / sqrt(tGW(i, i))
def ti(p: Nat, t: Nat) -> Nat:
    return tp(tlo(p) + t)
def tc(p: Nat, t: Nat) -> Real:
    return tU(p, tlo(p) + t)
def tz(x0: Nat) -> Nat: ...
def tdn(x0: Nat) -> Nat: ...
def tds(x0: Nat, x1: Nat) -> Nat: ...
def tdlo(x0: Nat) -> Nat: ...
def tdhi(x0: Nat) -> Nat: ...
def tux(x0: Nat) -> Nat: ...
def tuy(x0: Nat) -> Nat: ...
def tuz(x0: Nat) -> Nat: ...
def tulo(x0: Nat) -> Nat: ...
def tuhi(x0: Nat) -> Nat: ...
def tun(x0: Nat, x1: Nat) -> Nat: ...
def tqlo(x0: Nat) -> Nat: ...
def tqhi(x0: Nat) -> Nat: ...
def trid(x0: Nat, x1: Nat) -> Nat: ...
def tri(x0: Nat) -> Nat: ...
def trq(x0: Nat) -> Nat: ...
def thlo(x0: Nat) -> Nat: ...
def thhi(x0: Nat) -> Nat: ...
def twlo(x0: Nat) -> Nat: ...
def twhi(x0: Nat) -> Nat: ...
def tpi(x0: Nat, x1: Nat) -> Nat: ...
def tp1(x0: Nat) -> Nat: ...
def tp2(x0: Nat) -> Nat: ...
@table(tz(0))
def tdA(d: Nat) -> Real:
    return sA(tds(d, 0)) + sA(tds(d, 1))
@table(tz(0))
def tdB(d: Nat) -> Real:
    return sB(tds(d, 0)) + sB(tds(d, 1))
@table(tz(0))
def tdC(d: Nat) -> Real:
    return sC(tds(d, 0)) + sC(tds(d, 1))
def tm(i: Nat, j: Nat, u: Nat) -> Nat:
    return 1 if tdn(tux(u)) == pa(i) + pa(j) and tdn(tuy(u)) == pb(i) + pb(j) and tdn(tuz(u)) == pc(i) + pc(j) and tdA(tux(u)) == pA(i) + pA(j) and tdA(tuy(u)) == pA(i) + pA(j) and tdA(tuz(u)) == pA(i) + pA(j) and tdB(tux(u)) == 0 and tdB(tuy(u)) == pB(i) + pB(j) and tdB(tuz(u)) == 0 and tdC(tux(u)) == 0 and tdC(tuy(u)) == pC(i) + pC(j) and tdC(tuz(u)) == 0 else 0
assert all(tm(ti(p, t), ti(q, s), tun(ti(p, t) - NT, ti(q, s) - NT)) == 1 for p in range(MT) for q in range(MT) for t in range(tlen(p)) for s in range(tlen(q)))
assert all((tp1(tpi(p, q)) == p and tp2(tpi(p, q)) == q) or (tp1(tpi(p, q)) == q and tp2(tpi(p, q)) == p) for p in range(MT) for q in range(MT))
@table(TP, TP)
def thp(i: Nat, j: Nat) -> Real:
    return Tp(tp(i), tp(j), 0, 0, 0) + sum(-cz(n) / 1.00006 * Vp(tp(i), tp(j), 0, 0, 0, cy(n)) for n in range(3))
@table(MT, MT)
def th(p: Nat, q: Nat) -> Real:
    return sum(tc(p, t) * thp(tlo(p) + t, tlo(q) + s) * tc(q, s) for t in range(tlen(p)) for s in range(tlen(q)))
@table(ND, 6)
def tph(D: Nat, i: Nat) -> Real:
    return prod((-1 if od(D, k) < od(D, i) else real(1)) for k in range(6))
@table(ND, 6, 6)
def tph2(D: Nat, i: Nat, j: Nat) -> Real:
    return tph(D, i) * prod((-1 if k != i and od(D, k) < od(D, j) else real(1)) for k in range(6))
@table(ND, 7, 7)
def tcode(D: Nat, i: Nat, j: Nat) -> Real:
    return sum((real(2) ** od(D, k) if k != i and k != j else 0) for k in range(6))
@table(ND, 6, 6)
def thash(D: Nat, i: Nat, j: Nat) -> Nat:
    return sum((od(D, k) ** 6 if k != i and k != j else 0) for k in range(6))
def tXd(k: Nat, d: Nat, e: Nat) -> Real:
    return G2f(tdn(d), tdA(d), tdB(d), tdC(d), tdn(e), tdA(e), tdB(e), tdC(e), kt(k))
def tXt(k: Nat, d: Nat, e: Nat) -> Real:
    return tXd(k, d, tdlo(d) + e) if tdlo(d) + e < d + 1 else 0
def tX(k: Nat, d: Nat, e: Nat) -> Real:
    return tXt(k, d, e - tdlo(d)) if tdlo(d) <= e and e < d + 1 else tXd(k, d, e)
def tXX(k: Nat, d: Nat, e: Nat) -> Real:
    return tX(k, d, e) if e <= d else tX(k, e, d)
def tJd(u: Nat, v: Nat) -> Real:
    return sum((kU(k) + kw(k)) * tXX(k, tux(u), tux(v)) * tXX(k, tuy(u), tuy(v)) * tXX(k, tuz(u), tuz(v)) for k in range(33))
def tJt(u: Nat, v: Nat) -> Real:
    return tJd(u, tulo(u) + v) if tulo(u) + v < tuhi(u) else 0
def tJ(u: Nat, v: Nat) -> Real:
    return tJt(u, v - tulo(u)) if tulo(u) <= v and v < tuhi(u) else tJd(u, v)
def tQd(r: Nat, v: Nat) -> Real:
    return sum(tc(trq(r), t) * tJ(tun(tri(r), ti(trq(r), t) - NT), v) for t in range(tlen(trq(r))))
def tQt(r: Nat, v: Nat) -> Real:
    return tQd(r, tqlo(r) + v) if tqlo(r) + v < tqhi(r) else 0
def tQ(r: Nat, v: Nat) -> Real:
    return tQt(r, v - tqlo(r)) if tqlo(r) <= v and v < tqhi(r) else tQd(r, v)
def tQQ(i: Nat, q: Nat, v: Nat) -> Real:
    return tQ(trid(i, q), v) if tri(trid(i, q)) == i and trq(trid(i, q)) == q else sum(tc(q, t) * tJ(tun(i, ti(q, t) - NT), v) for t in range(tlen(q)))
def tHd(a: Nat, v: Nat) -> Real:
    return sum(tc(tp1(a), t) * tQQ(ti(tp1(a), t) - NT, tp2(a), v) for t in range(tlen(tp1(a))))
def tHt(a: Nat, v: Nat) -> Real:
    return tHd(a, thlo(a) + v) if thlo(a) + v < thhi(a) else 0
def tH(a: Nat, v: Nat) -> Real:
    return tHt(a, v - thlo(a)) if thlo(a) <= v and v < thhi(a) else tHd(a, v)
def tWd(a: Nat, b: Nat) -> Real:
    return sum(tc(tp1(b), t) * sum(tc(tp2(b), s) * tH(a, tun(ti(tp1(b), t) - NT, ti(tp2(b), s) - NT)) for s in range(tlen(tp2(b)))) for t in range(tlen(tp1(b))))
def tWt(a: Nat, b: Nat) -> Real:
    return tWd(a, twlo(a) + b) if twlo(a) + b < min(twhi(a), a + 1) else 0
def tW(a: Nat, b: Nat) -> Real:
    return tWt(a, b - twlo(a)) if twlo(a) <= b and b < min(twhi(a), a + 1) else tWd(a, b)
def tE(p: Nat, q: Nat, r: Nat, s: Nat) -> Real:
    return tW(tpi(p, q), tpi(r, s)) if tpi(r, s) <= tpi(p, q) else tW(tpi(r, s), tpi(p, q))
def tH2(D: Nat, E: Nat) -> Real:
    return sum((tph2(D, i, j) * tph2(E, k, l) * (tE(od(D, i) // 2, od(E, k) // 2, od(D, j) // 2, od(E, l) // 2) / 1.00006 if od(D, i) % 2 == od(E, k) % 2 and od(D, j) % 2 == od(E, l) % 2 else 0) if i != j and k != l and tcode(D, i, j) == tcode(E, k, l) else 0) for i in range(6) for k in range(6) for j in range(6) for l in range(6))
def tEn(z: Nat) -> Real:
    return sum(cv(D) * sum(cv(E) * (sum((tph(D, i) * tph(E, k) * (th(od(D, i) // 2, od(E, k) // 2) if od(D, i) % 2 == od(E, k) % 2 else 0) if tcode(D, i, i) == tcode(E, k, k) else 0) for i in range(6) for k in range(6)) + tH2(D, E) / 2 if 0 < sum((1 if thash(D, i, j) == thash(E, k, l) else 0) for i in range(6) for j in range(6) for k in range(6) for l in range(6)) else 0) for E in range(ND)) for D in range(ND))
def tEs(z: Nat) -> Real:
    def tXdi(k: Nat, d: Nat, e: Nat) -> Real:
        return G2f(tdn(d), tdA(d), tdB(d), tdC(d), tdn(e), tdA(e), tdB(e), tdC(e), kt(k))
    @table(33, tz(0), tz(1))
    def tXti(k: Nat, d: Nat, e: Nat) -> Real:
        return tXdi(k, d, tdlo(d) + e) if tdlo(d) + e < d + 1 else 0
    def tXi(k: Nat, d: Nat, e: Nat) -> Real:
        return tXti(k, d, e - tdlo(d)) if tdlo(d) <= e and e < d + 1 else tXdi(k, d, e)
    def tXXi(k: Nat, d: Nat, e: Nat) -> Real:
        return tXi(k, d, e) if e <= d else tXi(k, e, d)
    def tJdi(u: Nat, v: Nat) -> Real:
        return sum((kU(k) + kw(k)) * tXXi(k, tux(u), tux(v)) * tXXi(k, tuy(u), tuy(v)) * tXXi(k, tuz(u), tuz(v)) for k in range(33))
    @table(tz(2), tz(3))
    def tJti(u: Nat, v: Nat) -> Real:
        return tJdi(u, tulo(u) + v) if tulo(u) + v < tuhi(u) else 0
    def tJi(u: Nat, v: Nat) -> Real:
        return tJti(u, v - tulo(u)) if tulo(u) <= v and v < tuhi(u) else tJdi(u, v)
    def tQdi(r: Nat, v: Nat) -> Real:
        return sum(tc(trq(r), t) * tJi(tun(tri(r), ti(trq(r), t) - NT), v) for t in range(tlen(trq(r))))
    @table(tz(4), tz(3))
    def tQti(r: Nat, v: Nat) -> Real:
        return tQdi(r, tqlo(r) + v) if tqlo(r) + v < tqhi(r) else 0
    def tQi(r: Nat, v: Nat) -> Real:
        return tQti(r, v - tqlo(r)) if tqlo(r) <= v and v < tqhi(r) else tQdi(r, v)
    def tQQi(i: Nat, q: Nat, v: Nat) -> Real:
        return tQi(trid(i, q), v) if tri(trid(i, q)) == i and trq(trid(i, q)) == q else sum(tc(q, t) * tJi(tun(i, ti(q, t) - NT), v) for t in range(tlen(q)))
    def tHdi(a: Nat, v: Nat) -> Real:
        return sum(tc(tp1(a), t) * tQQi(ti(tp1(a), t) - NT, tp2(a), v) for t in range(tlen(tp1(a))))
    @table(tz(5), tz(3))
    def tHti(a: Nat, v: Nat) -> Real:
        return tHdi(a, thlo(a) + v) if thlo(a) + v < thhi(a) else 0
    def tHi(a: Nat, v: Nat) -> Real:
        return tHti(a, v - thlo(a)) if thlo(a) <= v and v < thhi(a) else tHdi(a, v)
    def tWdi(a: Nat, b: Nat) -> Real:
        return sum(tc(tp1(b), t) * sum(tc(tp2(b), s) * tHi(a, tun(ti(tp1(b), t) - NT, ti(tp2(b), s) - NT)) for s in range(tlen(tp2(b)))) for t in range(tlen(tp1(b))))
    @table(tz(5), tz(6))
    def tWti(a: Nat, b: Nat) -> Real:
        return tWdi(a, twlo(a) + b) if twlo(a) + b < min(twhi(a), a + 1) else 0
    def tWi(a: Nat, b: Nat) -> Real:
        return tWti(a, b - twlo(a)) if twlo(a) <= b and b < min(twhi(a), a + 1) else tWdi(a, b)
    def tEi(p: Nat, q: Nat, r: Nat, s: Nat) -> Real:
        return tWi(tpi(p, q), tpi(r, s)) if tpi(r, s) <= tpi(p, q) else tWi(tpi(r, s), tpi(p, q))
    def tH2i(D: Nat, E: Nat) -> Real:
        return sum((tph2(D, i, j) * tph2(E, k, l) * (tEi(od(D, i) // 2, od(E, k) // 2, od(D, j) // 2, od(E, l) // 2) / 1.00006 if od(D, i) % 2 == od(E, k) % 2 and od(D, j) % 2 == od(E, l) % 2 else 0) if i != j and k != l and tcode(D, i, j) == tcode(E, k, l) else 0) for i in range(6) for k in range(6) for j in range(6) for l in range(6))
    return sum(cv(D) * sum(cv(E) * (sum((tph(D, i) * tph(E, k) * (th(od(D, i) // 2, od(E, k) // 2) if od(D, i) % 2 == od(E, k) % 2 else 0) if tcode(D, i, i) == tcode(E, k, k) else 0) for i in range(6) for k in range(6)) + tH2i(D, E) / 2 if 0 < sum((1 if thash(D, i, j) == thash(E, k, l) else 0) for i in range(6) for j in range(6) for k in range(6) for l in range(6)) else 0) for E in range(ND)) for D in range(ND))

assert all(0 < tGW(i, i) and tlo(i) + tlen(i) <= TP and all((tlo(i) <= p and p < tlo(i) + tlen(i)) or tU(i, p) == 0 for p in range(TP)) for i in range(MT))
assert all(all(od(D, i) < 2 * MT and all(i == j or od(D, i) != od(D, j) for j in range(6)) for i in range(6)) and sum((1 if od(D, i) % 2 == 0 else 0) for i in range(6)) == 3 and sum((1 if od(D, i) % 2 == 1 else 0) for i in range(6)) == 3 for D in range(ND))
assert all(D == E or tcode(D, 6, 6) != tcode(E, 6, 6) for D in range(ND) for E in range(ND))
assert 1.00006 * show(tEs(0)) < (pv(2) - 8.5 / 2.507) * sum(cv(D) * cv(D) for D in range(ND))

def wK(d: Real) -> Real:
    return sum(kw(k) * exp(-kt(k) * d ** 2) for k in range(33))
OC = sum(cz(a) * wK(cy(a) - cy(b)) * cz(b) for a in range(3) for b in range(3)) / 2 + 3 * wK(0) + 0.000504 - 8.5 / 2.507

sS = 0.0068 / (0.999919 * pv(3))
assert 0 < pv(3) and sS ** 2 <= 1 and 0 <= pv(14)
assert agok(pv(7), pv(8), sS ** 2 * 0.999919 * pv(3) ** 2 / 2, sS ** 2 * 0.999919, pv(9)) == 1
assert agok(pv(7), pv(8), 0, 0, pv(10)) == 1
assert agok(pv(11), pv(12), 0.0068 ** 2 / 8, 0, pv(13)) == 1
assert show(sS ** 2 * (pv(2) + pv(5) + OC + 6 * 0.999919 * hc0(2)) + 6 * pv(9)) <= pv(14)
assert show(pv(2) + pv(6) + OC + 6 * 0.999919 * 0.07 + 6 * pv(10)) <= pv(14)
assert show(pv(2) + pv(4) + OC + 6 * 0.999919 * (0.078 + pv(0))) <= pv(1)

assert pv(14) <= 0.00231961 and 6 * pv(13) < 0.00060911
```

The certificate's arrays, by value or by size: sAd: 143; sB: 143; sC: 143; pshd: 1928; pa: 1928; pb: 1928; pc: 1928; ktd: 42; kU: 33; kwd: 33; kL: 33; kL2: 33; ftd: 23; fcd: 23; flen: 267; fi: 267 × 98; fc: 267 × 98; fm: 3 × 102 × 53; obit: 102 × 3; sp: 143 × 143; qs: 10296 × 2; xs: 1540 × 2; xe: 10296; yo: 10296; uoff: 10296; mi: 17 × 17 × 17; ys: 28899; yn: 28899; us: 714899; ua: 714899; ub: 714899; uc: 714899; u2: 714899; ez = [1995, 1526, 12194, 4608, 17295, 5253, 879]; edn: 1995; eds: 1995 × 2; edlo: 1995; edhi: 1995; eulo: 12194; euhi: 12194; eun: 289 × 289; eri: 17295; erq: 17295; erid: 289 × 102; eqlo: 17295; eqhi: 17295; ehlo: 5253; ehhi: 5253; ewlo: 5253; ewhi: 5253; epi: 102 × 102; ep1: 5253; ep2: 5253; eux: 12194; euy: 12194; euz: 12194; tz = [1393, 1107, 5751, 2382, 6506, 2080, 364]; tdn: 1393; tds: 1393 × 2; tdlo: 1393; tdhi: 1393; tulo: 5751; tuhi: 5751; tun: 289 × 289; tri: 6506; trq: 6506; trid: 289 × 64; tqlo: 6506; tqhi: 6506; thlo: 2080; thhi: 2080; twlo: 2080; twhi: 2080; tpi: 64 × 64; tp1: 2080; tp2: 2080; tux: 5751; tuy: 5751; tuz: 5751; tp: 161; ….

The calls to `show` printed:

```text
[-75.59833561153705078703749 +/- 1.02e-24]
[-75.59833561153734815492137 +/- 4.66e-24]
[-75.59833561153734815492137 +/- 4.66e-24]
[14.85130483602324232845568 +/- 4.59e-24]
[14.91016928795469838274323 +/- 2.10e-25]
[16.17955424225963103628754 +/- 1.52e-24]
[-19.28035535861569436684095 +/- 6.81e-25]
[0.002240351760652244247142216 +/- 3.06e-28]
[0.002319600852738690408827919 +/- 1.76e-28]
[0.1613610979519983311230190 +/- 1.02e-26]
```

## Proof

Comments that start with `-->` or `/->` are Lean's own output: what is new in the first goal and its hypotheses before the next tactic, apart from very long entries. In them, … is a subterm that hasn't changed since that goal or hypothesis was last shown.

```lean
-- Left out here: 1378 repetitive declarations (Config, unit, unitOf, …, nuclearRepulsion_nucleiOf).
section
noncomputable section
namespace BH
open QM Numerics Finset Real
macro "ilin" loc:(Lean.Parser.Tactic.location)? : tactic => `(tactic| simp (disch := (intros; fun_prop)) only [integral_add, integral_sub, integral_finsetSum, integral_const_mul, integral_div, integral_neg] $[$loc]?)
macro "icon" x:ident : tactic => `(tactic| refine integral_congr_ae (Filter.Eventually.of_forall fun $x => ?_))
macro "scon" x:ident h:ident : tactic => `(tactic| refine Finset.sum_congr rfl fun $x $h => ?_)
def g1 (n : ℕ) (A B C x : ℝ) : ℝ := x^n * exp (-A*x^2+2*B*x-C)
lemma g1_tr {A : ℝ} (h : 0<A) (n B C) : Trial (g1 n A B C) := by
  have : Trial fun x : ℝ => exp (-A*x^2+2*B*x-C) := Trial.exp_of_sq (by fun_prop) (half_pos h) (2*B^2/A-C) fun x => by
    --> x : ℝ  ⊢ -A * x ^ 2 + 2 * B * x - C ≤ 2 * B ^ 2 / A - C - A / 2 * ‖x‖ ^ 2
    have : 2*B*x-A/2*x^2 ≤ 2*B^2/A := by rw [le_div_iff₀ h]; /-> ⊢ (2 * B * x - A / 2 * x ^ 2) * A ≤ 2 * B ^ 2 -/ nlinarith [sq_nonneg (A*x-2*B)]
    simp only [norm_eq_abs, sq_abs]; /-> ⊢ -A * x ^ 2 + 2 * B * x - C ≤ 2 * B ^ 2 / A - C - A / 2 * x ^ 2 -/ linarith
  have k : ∀ f : ℝ → ℝ, Trial f → Trial fun x => x^n*f x := fun f hf => by fun_prop
  exact k _ this
lemma g1_d (n A B C x) : HasDerivAt (g1 n A B C) (n*g1 (n-1) A B C x-2*A*g1 (n+1) A B C x+2*B*g1 n A B C x) x := by
  refine ((hasDerivAt_pow n x).fun_mul ((((hasDerivAt_pow 2 x).const_mul (-A)).fun_add ((hasDerivAt_id' x).const_mul (2*B))).sub_const C).exp).congr_deriv ?_
  --> ⊢ ↑n * x ^ (n - 1) * rexp (-A * x ^ 2 + 2 * B * x - C) + x ^ n * (rexp (-A * x ^ 2 + 2 * B * x - C) * (-A * (↑2 * x ^ (2 - 1)) + 2 * B * 1)) = … + 2 * B * g1 n A B C x
  simp [g1]; /-> ⊢ ↑n * x ^ (n - 1) * rexp (-(A * x ^ 2) + 2 * B * x - C) + x ^ n * (rexp (-(A * x ^ 2) + 2 * B * x - C) * (-(A * (2 * x)) + 2 * B)) = ↑n * (x ^ (n - 1) * rexp (-(A * x ^ 2) + 2 * B * x - C)) - 2 * A * (x ^ (n + 1) * rexp (-(A * x ^ 2) + 2 * B * x - C)) + 2 * B * (x ^ n * rexp (-(A * x ^ 2) + 2 * B * x - C)) -/ ring
lemma g1_i {A : ℝ} (h : 0<A) (n B C) : ∫ x, g1 n A B C x = Gm n A B C := by
  have t := fun n => (g1_tr h n B C).rapid.integrable
  --> t : ∀ (n : ℕ), Integrable (g1 n A B C) volume
  let I := fun n => ∫ x, g1 n A B C x
  have r (k : ℕ) : I (k+1) = B/A*I k+k*(1/(2*A))*I (k-1) := by
    have a := ((t (k-1)).const_mul k).sub' ((t (k+1)).const_mul (2*A))
    --> a : Integrable (fun a => ↑k * g1 (k - 1) A B C a - 2 * A * g1 (k + 1) A B C a) volume
    have := integral_eq_zero_of_hasDerivAt_of_integrable (g1_d k A B C) (a.add ((t _).const_mul _)) (t k)
    --> this : ∫ (x : ℝ), ↑k * g1 (k - 1) A B C x - 2 * A * g1 (k + 1) A B C x + 2 * B * g1 k A B C x = 0
    rw [integral_add a ((t _).const_mul _), integral_sub ((t _).const_mul _) ((t _).const_mul _)] at this
    --> this : ((∫ (a : ℝ), ↑k * g1 (k - 1) A B C a) - ∫ (a : ℝ), 2 * A * g1 (k + 1) A B C a) + ∫ (a : ℝ), 2 * B * g1 k A B C a = 0
    simp only [integral_const_mul] at this
    --> this : ((↑k * ∫ (a : ℝ), g1 (k - 1) A B C a) - 2 * A * ∫ (a : ℝ), g1 (k + 1) A B C a) + 2 * B * ∫ (a : ℝ), g1 k A B C a = 0
    simp only [I]; field_simp; /-> ⊢ (∫ (x : ℝ), g1 (k + 1) A B C x) * A * 2 = (B * ∫ (x : ℝ), g1 k A B C x) * 2 + ↑k * ∫ (x : ℝ), g1 (k - 1) A B C x -/ linarith
  have z : I 0 = √(π/A)*exp (B*(B/A)-C) := by
    rw [← integral_gaussian, ← integral_mul_const, ← integral_sub_right_eq_self _ (B/A)]
    --> ⊢ I 0 = ∫ (x : ℝ), rexp (-A * (x - B / A) ^ 2) * rexp (B * (B / A) - C) ∂volume
    icon x; simp only [g1, pow_zero, one_mul, ← exp_add]; congr 1; field_simp; /-> x : ℝ  ⊢ A * (x * (-(A * x) + 2 * B) - C) = -(A * x - B) ^ 2 + (B ^ 2 - A * C) -/ ring
  have m : ∀ n k b, (k=0 ∨ b = I (k-1)) → mr n k (B/A) (1/(2*A)) (I k) b = I (k+n) := by
    intro n; induction n with
    --> ⊢ ∀ (k : ℕ) (b : ℝ), k = 0 ∨ b = I (k - 1) → mr 0 k (B / A) (1 / (2 * A)) (I k) b = I (k + 0)
    | zero => intros; rw [mr]; /-> a✝ : k✝ = 0 ∨ b✝ = I (k✝ - 1)  ⊢ (if 0 = 0 then I k✝ else mr (0 - 1) (k✝ + 1) (B / A) (1 / (2 * A)) (B / A * I k✝ + ↑k✝ * (1 / (2 * A)) * b✝) (I k✝)) = I (k✝ + 0) -/ simp
    | succ n ih =>
      --> ih : ∀ (k : ℕ) (b : ℝ), k = 0 ∨ b = I (k - 1) → mr n k (B / A) (1 / (2 * A)) (I k) b = I (k + n)
      --> ⊢ ∀ (k : ℕ) (b : ℝ), k = 0 ∨ b = I (k - 1) → mr (n + 1) k (B / A) (1 / (2 * A)) (I k) b = I (k + (n + 1))
      intro k b hb
      --> k : ℕ;  b : ℝ;  hb : k = 0 ∨ b = I (k - 1)
      rw [mr, if_neg (by omega), show k+(n+1)=k+1+n by omega, ← ih (k+1) (I k) (.inr rfl), r]
      --> ⊢ mr (n + 1 - 1) (k + 1) (B / A) (1 / (2 * A)) (B / A * I k + ↑k * (1 / (2 * A)) * b) (I k) = mr n (k + 1) (B / A) (1 / (2 * A)) (B / A * I k + ↑k * (1 / (2 * A)) * I (k - 1)) (I k)
      rcases hb with rfl|rfl <;> simp
  simp only [Gm]; /-> ⊢ ∫ (x : ℝ), g1 n A B C x = mr n 0 (B / A) (1 / (2 * A)) (√(π / A) * rexp (B * (B / A) - C)) 0 -/ rw [← z, m _ _ _ (.inl rfl), zero_add]
lemma g2_i {A D t : ℝ} (h : 0<A) (h' : 0<D) (ht : 0≤t) (n m B C E F) :
    ∫ x, ∫ y, g1 n A B C x*g1 m D E F y*exp (-t*(x-y)^2) = G2 n A B C m D E F t := by
  have S : 0<D+t := by positivity
  have P : 0<A+t-t*t/(D+t) := by rw [sub_pos, div_lt_iff₀ S]; /-> ⊢ t * t < (A + t) * (D + t) -/ nlinarith [mul_pos h S, mul_nonneg ht h'.le]
  have e (x) : ∫ y, g1 n A B C x*g1 m D E F y*exp (-t*(x-y)^2) = ∑ j ∈ range (m+1), m.choose j*(t/(D+t))^j*Gm (m-j) (D+t) E F*g1 (n+j) (A+t-t*t/(D+t)) (B+t*E/(D+t)) C x := by
    simp only [← g1_i S, ← integral_const_mul, ← integral_mul_const]
    --> ⊢ … = ∑ x_1 ∈ range (m + 1), ∫ (a : ℝ), ↑(m.choose x_1) * (t / (D + t)) ^ x_1 * g1 (m - x_1) (D + t) E F a * g1 (n + x_1) (A + t - t * t / (D + t)) (B + t * E / (D + t)) C x
    rw [← integral_finsetSum _ fun j _ => ((g1_tr S _ _ _).rapid.integrable.const_mul _).mul_const _, ← integral_add_left_eq_self _ (t/(D+t)*x)]
    --> ⊢ ∫ (x_1 : ℝ), g1 n A B C x * g1 m D E F (t / (D + t) * x + x_1) * rexp (-t * (x - (t / (D + t) * x + x_1)) ^ 2) ∂volume = ∫ (a : ℝ), ∑ i ∈ range (m + 1), ↑(m.choose i) * (t / (D + t)) ^ i * g1 (m - i) (D + t) E F a * g1 (n + i) (A + t - t * t / (D + t)) (B + t * E / (D + t)) C x
    icon y; simp only [g1, add_pow _ _ m, sum_mul, mul_sum]; scon j hj
    --> y : ℝ;  j : ℕ;  hj : j ∈ range (m + 1)
    --> ⊢ x ^ n * rexp (-A * x ^ 2 + 2 * B * x - C) * ((t / (D + t) * x) ^ j * y ^ (m - j) * ↑(m.choose j) * rexp (-D * (t / (D + t) * x + y) ^ 2 + 2 * E * (t / (D + t) * x + y) - F)) * rexp (-t * (x - (t / (D + t) * x + y)) ^ 2) = ↑(m.choose j) * (t / (D + t)) ^ j * (y ^ (m - j) * rexp (-(D + t) * y ^ 2 + 2 * E * y - F)) * (x ^ (n + j) * rexp (-(A + t - t * t / (D + t)) * x ^ 2 + 2 * (B + t * E / (D + t)) * x - C))
    have : exp (-A*x^2+2*B*x-C)*exp (-D*(t/(D+t)*x+y)^2+2*E*(t/(D+t)*x+y)-F)*exp (-t*(x-(t/(D+t)*x+y))^2) = exp (-(D+t)*y^2+2*E*y-F)*exp (-(A+t-t*t/(D+t))*x^2+2*(B+t*E/(D+t))*x-C) := by
      simp only [← exp_add]; congr 1; field_simp; /-> ⊢ (x * (-(A * x) + 2 * B) - C) * (D + t) ^ 2 + ((x * t + (D + t) * y) * (-(D * (x * t + (D + t) * y)) + 2 * (D + t) * E) - (D + t) ^ 2 * F) + -(t * (x * (D + t) - (x * t + (D + t) * y)) ^ 2) = (D + t) * ((D + t) * (y * (-((D + t) * y) + 2 * E) - F) + (x * (-(x * ((D + t) * (A + t) - t ^ 2)) + 2 * (B * (D + t) + t * E)) - C * (D + t))) -/ ring
    rw [mul_pow _ _ j]; generalize (t/(D+t))^j = q
    --> q : ℝ  ⊢ … * (q * x ^ j * y ^ (m - j) * ↑(m.choose j) * …) * … = ↑(m.choose j) * q * … * …
    linear_combination (x^n*q*x^j*y^(m-j)*m.choose j)*this
  simp only [e]; rw [integral_finsetSum _ fun j _ => (g1_tr P _ _ _).rapid.integrable.const_mul _]
  --> ⊢ ∑ i ∈ range (m + 1), ∫ (a : ℝ), ↑(m.choose i) * (t / (D + t)) ^ i * Gm (m - i) (D + t) E F * g1 (n + i) (A + t - t * t / (D + t)) (B + t * E / (D + t)) C a = G2 n A B C m D E F t
  simp only [integral_const_mul, g1_i P]; /-> ⊢ ∑ x ∈ range (m + 1), ↑(m.choose x) * (t / (D + t)) ^ x * Gm (m - x) (D + t) E F * Gm (n + x) (A + t - t * t / (D + t)) (B + t * E / (D + t)) C = G2 n A B C m D E F t -/ rfl
lemma G2_c {A D t : ℝ} (h : 0<A) (h' : 0<D) (ht : 0≤t) (n m B C E F) : G2 n A B C m D E F t = G2 m D E F n A B C t := by
  rw [← g2_i h h' ht, ← g2_i h' h ht, integral_integral_swap]
  --> ⊢ ∫ (y : ℝ) (x : ℝ), g1 n A B C x * g1 m D E F y * rexp (-t * (x - y) ^ 2) = ∫ (x : ℝ) (y : ℝ), g1 m D E F x * g1 n A B C y * rexp (-t * (x - y) ^ 2)
  · icon x; icon y; beta_reduce; /-> x y : ℝ  ⊢ g1 n A B C y * g1 m D E F x * rexp (-t * (y - x) ^ 2) = g1 m D E F x * g1 n A B C y * rexp (-t * (x - y) ^ 2) -/ rw [sub_sq_comm, mul_comm (g1 n ..)]
  --> ⊢ Integrable (Function.uncurry fun x y => g1 n A B C x * g1 m D E F y * rexp (-t * (x - y) ^ 2)) (volume.prod volume)
  refine ((g1_tr h n B C).rapid.integrable.mul_prod (g1_tr h' m E F).rapid.integrable).mul_bdd (c := 1) (g := fun p : ℝ × ℝ => exp (-t*(p.1-p.2)^2)) (Continuous.aestronglyMeasurable (by fun_prop)) (.of_forall fun p => ?_)
  --> p : ℝ × ℝ  ⊢ ‖rexp (-t * (p.1 - p.2) ^ 2)‖ ≤ 1
  simp; /-> ⊢ 0 ≤ t * (p.1 - p.2) ^ 2 -/ positivity
lemma mr_s (n) (P v c : ℝ) : ∀ k a b, mr n k P v (c*a) (c*b) = c*mr n k P v a b := by
  induction n with
  --> ⊢ ∀ (k : ℕ) (a b : ℝ), mr 0 k P v (c * a) (c * b) = c * mr 0 k P v a b
  | zero => intros; /-> ⊢ mr 0 k✝ P v (c * a✝) (c * b✝) = c * mr 0 k✝ P v a✝ b✝ -/ rw [mr, if_pos rfl, mr, if_pos rfl]
  | succ n ih =>
    --> ih : ∀ (k : ℕ) (a b : ℝ), mr n k P v (c * a) (c * b) = c * mr n k P v a b
    --> ⊢ ∀ (k : ℕ) (a b : ℝ), mr (n + 1) k P v (c * a) (c * b) = c * mr (n + 1) k P v a b
    intro k a b; rw [mr, mr.eq_1 (n+1)]; simp only [Nat.succ_ne_zero, if_false, Nat.add_sub_cancel, ← ih]; congr 1; /-> k : ℕ;  a b : ℝ  ⊢ P * (c * a) + ↑k * v * (c * b) = c * (P * a + ↑k * v * b) -/ ring
lemma G2f_eq {D t : ℝ} (h' : 0<D) (ht : 0≤t) (n m A B C E F) : G2f n A B C m D E F t = G2 n A B C m D E F t := by
  have s (n P v c) : mr n 0 P v c 0 = c*mr n 0 P v 1 0 := by simpa using mr_s n P v c 0 1 0
  simp only [G2f, G2, Gm, mul_sum]; scon j hj
  --> j : ℕ;  hj : j ∈ range (m + 1)  ⊢ (long)
  rw [s _ _ _ (√_*_), s _ _ _ (√_*_), mul_div_assoc t t, mul_div_right_comm t E, exp_add, sqrt_mul (by positivity), sqrt_div pi_pos.le, sqrt_div pi_pos.le]
  generalize A+t-t*(t/(D+t)) = T; generalize D+t = S
  --> T S : ℝ  ⊢ (long)
  have := mul_self_sqrt pi_pos.le; generalize √π = q at *; rw [← this]; /-> q : ℝ;  this : q * q = π  ⊢ (long) -/ ring
lemma nsq (x : Space) : ‖x‖^2 = x 0^2+x 1^2+x 2^2 := by simp [EuclideanSpace.norm_sq_eq, Fin.sum_univ_three]
lemma i3 (f g h : ℝ → ℝ) : ∫ x : Space, f (x 0)*g (x 1)*h (x 2) = (∫ x, f x)*(∫ x, g x)*∫ x, h x := by
  have this (f : Fin 3 → ℝ → ℝ) : ∫ x : Space, ∏ k, f k (x k) = ∏ k, ∫ x, f k x := by
    rw [← integral_fintype_prod_volume_eq_prod, ← (PiLp.volume_preserving_toLp (Fin 3)).integral_comp (MeasurableEquiv.toLp 2 _).measurableEmbedding]
  simpa [Fin.prod_univ_three] using this ![f,g,h]
def pr (a b c : ℕ) (A B C : ℝ) (x : Space) : ℝ := g1 a A 0 0 (x 0)*g1 b A B C (x 1)*g1 c A 0 0 (x 2)
def ex (A B C : ℝ) (x : Space) : ℝ := exp (-A*‖x‖^2+2*B*x 1-C)
lemma pr_eq (a b c A B C x) : pr a b c A B C x = x 0^a*x 1^b*x 2^c*ex A B C x := by
  have : ex A B C x = exp (-A*x 0^2+2*0*x 0-0)*exp (-A*x 1^2+2*B*x 1-C)*exp (-A*x 2^2+2*0*x 2-0) := by
    simp only [ex, ← exp_add, nsq]; congr 1; /-> ⊢ -A * (x.ofLp 0 ^ 2 + x.ofLp 1 ^ 2 + x.ofLp 2 ^ 2) + 2 * B * x.ofLp 1 - C = … - 0 + … + … -/ ring
  rw [this]; unfold pr g1; /-> ⊢ x.ofLp 0 ^ a * rexp (-A * x.ofLp 0 ^ 2 + 2 * 0 * x.ofLp 0 - 0) * (x.ofLp 1 ^ b * rexp (-A * x.ofLp 1 ^ 2 + 2 * B * x.ofLp 1 - C)) * (x.ofLp 2 ^ c * rexp (-A * x.ofLp 2 ^ 2 + 2 * 0 * x.ofLp 2 - 0)) = … * (rexp (-A * x.ofLp 0 ^ 2 + 2 * 0 * x.ofLp 0 - 0) * rexp (-A * x.ofLp 1 ^ 2 + 2 * B * x.ofLp 1 - C) * rexp (-A * x.ofLp 2 ^ 2 + 2 * 0 * x.ofLp 2 - 0)) -/ ring
lemma pr_tr {A : ℝ} (h : 0<A) (a b c B C) : Trial (pr a b c A B C) := by
  have : Trial (ex A B C) := Trial.exp_of_sq (by fun_prop) (half_pos h) (2*B^2/A-C) fun x => by
    --> x : Space  ⊢ -A * ‖x‖ ^ 2 + 2 * B * x.ofLp 1 - C ≤ 2 * B ^ 2 / A - C - A / 2 * ‖x‖ ^ 2
    have : 2*B*x 1-A/2*x 1^2 ≤ 2*B^2/A := by rw [le_div_iff₀ h]; /-> ⊢ (2 * B * x.ofLp 1 - A / 2 * x.ofLp 1 ^ 2) * A ≤ 2 * B ^ 2 -/ nlinarith [sq_nonneg (A*x 1-2*B)]
    rw [nsq]; /-> ⊢ -A * (x.ofLp 0 ^ 2 + x.ofLp 1 ^ 2 + x.ofLp 2 ^ 2) + 2 * B * x.ofLp 1 - C ≤ 2 * B ^ 2 / A - C - A / 2 * (x.ofLp 0 ^ 2 + x.ofLp 1 ^ 2 + x.ofLp 2 ^ 2) -/ nlinarith [mul_nonneg h.le (sq_nonneg (x 0)), mul_nonneg h.le (sq_nonneg (x 2))]
  rw [funext (pr_eq a b c A B C)]; /-> ⊢ Trial fun x => x.ofLp 0 ^ a * x.ofLp 1 ^ b * x.ofLp 2 ^ c * ex A B C x -/ fun_prop
@[fun_prop] lemma pr_df (a b c A B C) : Differentiable ℝ (pr a b c A B C) := by unfold pr g1; /-> ⊢ Differentiable ℝ fun x => x.ofLp 0 ^ a * rexp (-A * x.ofLp 0 ^ 2 + 2 * 0 * x.ofLp 0 - 0) * (x.ofLp 1 ^ b * rexp (-A * x.ofLp 1 ^ 2 + 2 * B * x.ofLp 1 - C)) * (x.ofLp 2 ^ c * rexp (-A * x.ofLp 2 ^ 2 + 2 * 0 * x.ofLp 2 - 0)) -/ fun_prop
lemma pr_mul (a b c A B C a' b' c' A' B' C' x) : pr a b c A B C x*pr a' b' c' A' B' C' x = pr (a+a') (b+b') (c+c') (A+A') (B+B') (C+C') x := by
  have : ex (A+A') (B+B') (C+C') x = ex A B C x*ex A' B' C' x := by simp only [ex, ← exp_add]; congr 1; /-> ⊢ -(A + A') * ‖x‖ ^ 2 + 2 * (B + B') * x.ofLp 1 - (C + C') = -A * ‖x‖ ^ 2 + 2 * B * x.ofLp 1 - C + (-A' * ‖x‖ ^ 2 + 2 * B' * x.ofLp 1 - C') -/ ring
  simp only [pr_eq, this]; /-> ⊢ x.ofLp 0 ^ a * x.ofLp 1 ^ b * x.ofLp 2 ^ c * ex A B C x * (x.ofLp 0 ^ a' * x.ofLp 1 ^ b' * x.ofLp 2 ^ c' * ex A' B' C' x) = x.ofLp 0 ^ (a + a') * x.ofLp 1 ^ (b + b') * x.ofLp 2 ^ (c + c') * (ex A B C x * ex A' B' C' x) -/ ring
lemma pr_i {A : ℝ} (h : 0<A) (a b c B C) : ∫ x, pr a b c A B C x = I3 a b c A B C := by
  simp only [pr, i3, g1_i h, I3]
def ce (y : ℝ) : Space := !₂[0,y,0]
@[simp] lemma ce0 : ce 0 = 0 := by ext k; /-> k : Fin 3  ⊢ (ce 0).ofLp k = WithLp.ofLp 0 k -/ fin_cases k <;> simp [ce]
lemma dsq (x y) : ‖x-ce y‖^2 = x 0^2+(x 1-y)^2+x 2^2 := by simp [nsq, ce]
def ga (t y : ℝ) (x : Space) : ℝ := exp (-t*‖x-ce y‖^2)
lemma ga_t {t : ℝ} (h : 0≤t) (y) : Tempered (ga t y) := Tempered.exp (by fun_prop) 0 fun x => by nlinarith [sq_nonneg ‖x-ce y‖]
lemma ga_pr (t y a b c A B C x) : ga t y x*pr a b c A B C x = pr a b c (A+t) (B+t*y) (C+t*y*y) x := by
  have : ex (A+t) (B+t*y) (C+t*y*y) x = ex A B C x*ga t y x := by simp only [ex, ga, dsq]; simp only [nsq, ← exp_add]; congr 1; /-> ⊢ -(A + t) * (x.ofLp 0 ^ 2 + x.ofLp 1 ^ 2 + x.ofLp 2 ^ 2) + 2 * (B + t * y) * x.ofLp 1 - (C + t * y * y) = -A * (x.ofLp 0 ^ 2 + x.ofLp 1 ^ 2 + x.ofLp 2 ^ 2) + 2 * B * x.ofLp 1 - C + -t * (x.ofLp 0 ^ 2 + (x.ofLp 1 - y) ^ 2 + x.ofLp 2 ^ 2) -/ ring
  simp only [pr_eq, this]; /-> ⊢ ga t y x * (x.ofLp 0 ^ a * x.ofLp 1 ^ b * x.ofLp 2 ^ c * ex A B C x) = x.ofLp 0 ^ a * x.ofLp 1 ^ b * x.ofLp 2 ^ c * (ex A B C x * ga t y x) -/ ring
lemma pd_pr (a b c A B C) (k x) : pd (unit k) (pr a b c A B C) x =
    ![a*pr (a-1) b c A B C x-2*A*pr (a+1) b c A B C x, b*pr a (b-1) c A B C x-2*A*pr a (b+1) c A B C x+2*B*pr a b c A B C x, c*pr a b (c-1) A B C x-2*A*pr a b (c+1) A B C x] k := by
  have d (n A B C) (j : Fin 3) := pd_comp (v := unit k) (f := fun x : Space => x j) (g1_d n A B C (x j)) (by fun_prop)
  --> d : ∀ (n : ℕ) (A B C : ℝ) (j : Fin 3), pd (unit k) (fun y => g1 n A B C (y.ofLp j)) x = (↑n * g1 (n - 1) A B C (x.ofLp j) - 2 * A * g1 (n + 1) A B C (x.ofLp j) + 2 * B * g1 n A B C (x.ofLp j)) * pd (unit k) (fun x => x.ofLp j) x
  unfold pr; simp (disch := (unfold g1; fun_prop)) only [pd_mul]; simp only [d, pd_coord]
  fin_cases k <;> simp [unit] <;> ring
def hp (u v w : ℝ) (a b c : ℕ) (A B C : ℝ) (x : Space) : ℝ := ∑ t ∈ range 9, ok t a b c A B u v w*pr (oa t a) (ob t b) (oc t c) A B C x
lemma hp_tr {A : ℝ} (h : 0<A) (u v w a b c B C) : Trial (hp u v w a b c A B C) := by
  have := pr_tr h; unfold hp; /-> this : ∀ (a b c : ℕ) (B C : ℝ), Trial (pr a b c A B C)  ⊢ Trial fun x => ∑ t ∈ range 9, ok t a b c A B u v w * pr (oa t a) (ob t b) (oc t c) A B C x -/ fun_prop
def qp (u v w : ℝ) (x : Space) : ℝ := u+v*(x 0^2+x 1^2)+w*x 2^2
@[fun_prop] lemma qp_t (u v w) : Tempered (qp u v w) := by unfold qp; /-> ⊢ Tempered fun x => u + v * (x.ofLp 0 ^ 2 + x.ofLp 1 ^ 2) + w * x.ofLp 2 ^ 2 -/ fun_prop
lemma hp_eq (u v w a b c A B C x) : hp u v w a b c A B C x = -lap (pr a b c A B C) x/2+qp u v w x*pr a b c A B C x := by
  simp only [lap, Fin.sum_univ_three, funext (pd_pr a b c A B C _), Matrix.cons_val]
  --> ⊢ hp u v w a b c A B C x = -(pd (unit 0) (fun x => ↑a * pr (a - 1) b c A B C x - 2 * A * pr (a + 1) b c A B C x) x + pd (unit 1) (fun x => ↑b * pr a (b - 1) c A B C x - 2 * A * pr a (b + 1) c A B C x + 2 * B * pr a b c A B C x) x + pd (unit 2) (fun x => ↑c * pr a b (c - 1) A B C x - 2 * A * pr a b (c + 1) A B C x) x) / 2 + qp u v w x * pr a b c A B C x
  simp (disch := fun_prop) only [pd_add, pd_sub, pd_const_mul, pd_pr, Matrix.cons_val]
  simp [hp, sum_range_succ, ok, oa, ob, oc, pr_eq, qp, Nat.sub_sub]
  rcases a with _|a <;> rcases b with _|b <;> rcases c with _|c <;> simp <;> ring
lemma form_pr {A : ℝ} (h : 0<A) (u v w a b c B C) {V f : Space → ℝ} (hV : Tempered V) (hf : Trial f) :
    form₁ (fun x => V x+qp u v w x) f (pr a b c A B C) = ∫ x, f x*(V x*pr a b c A B C x+hp u v w a b c A B C x) := by
  have t := pr_tr h
  --> t : ∀ (a b c : ℕ) (B C : ℝ), Trial (pr a b c A B C)
  have t' (k) : Trial (pd (unit k) (pr a b c A B C)) := by
    rw [funext (pd_pr a b c A B C k)]; /-> ⊢ Trial fun x => ![↑a * pr (a - 1) b c A B C x - 2 * A * pr (a + 1) b c A B C x, ↑b * pr a (b - 1) c A B C x - 2 * A * pr a (b + 1) c A B C x + 2 * B * pr a b c A B C x, ↑c * pr a b (c - 1) A B C x - 2 * A * pr a b (c + 1) A B C x] k -/ fin_cases k <;> simp <;> fun_prop
  have t'' (k) : Rapid (pd (unit k) (pd (unit k) (pr a b c A B C))) := by
    have := t' k; generalize pd (unit k) (pr a b c A B C) = g at this; /-> g : Space → ℝ;  this : Trial g  ⊢ Rapid (pd (unit k) g) -/ fun_prop
  have e (x) : f x*(V x*pr a b c A B C x+hp u v w a b c A B C x) = (V x+qp u v w x)*(f x*pr a b c A B C x)-(∑ k, f x*pd (unit k) (pd (unit k) (pr a b c A B C)) x)/2 := by
    rw [hp_eq, lap, ← mul_sum]; /-> ⊢ f x * (V x * pr a b c A B C x + ((-∑ k, …) / 2 + qp u v w x * pr a b c A B C x)) = (V x + qp u v w x) * (f x * pr a b c A B C x) - (f x * ∑ i, pd (unit i) (pd (unit i) (pr a b c A B C)) x) / 2 -/ ring
  rw [form₁_eq (by fun_prop) hf (t ..)]; simp only [e]; ilin
  --> ⊢ ∑ k, (∫ (x : Space), pd (unit k) f x * pd (unit k) (pr a b c A B C) x) / 2 + ∫ (x : Space), (V x + qp u v w x) * (f x * pr a b c A B C x) = (∫ (x : Space), (V x + qp u v w x) * (f x * pr a b c A B C x)) - (∑ i, ∫ (a_1 : Space), f a_1 * pd (unit i) (pd (unit i) (pr a b c A B C)) a_1) / 2
  simp only [by_parts hf.tempered (t' _), Fin.sum_univ_three]; ring
lemma pA_ge (i) : 0.01 ≤ pA i := le_max_right _ _
lemma pA_pos (i) : 0<pA i := by linarith [pA_ge i]
lemma kt0 (k) : 0≤kt k := abs_nonneg _
lemma ft0 (k) : 0≤ft k := abs_nonneg _
@[fun_prop] lemma gak_t (k y) : Tempered (ga (kt k) y) := ga_t (kt0 k) y
def pm (i : ℕ) := pr (pa i) (pb i) (pc i) (pA i) (pB i) (pC i)
@[fun_prop] lemma pm_tr (i) : Trial (pm i) := pr_tr (pA_pos i) ..
@[fun_prop] lemma pm_df (i) : Differentiable ℝ (pm i) := pr_df _ _ _ _ _ _
def ps (A B C : ℝ) (i : ℕ) := pr (pa i) (pb i) (pc i) (pA i+A) (pB i+B) (pC i+C)
lemma ps0 : ps 0 0 0 = pm := by ext; /-> x✝¹ : ℕ;  x✝ : Space  ⊢ ps 0 0 0 x✝¹ x✝ = pm x✝¹ x✝ -/ simp [ps, pm]
def gs (c : ℕ → ℝ) (r : ℝ) : ℝ := ∑ k ∈ range 33, c k*exp (-kt k*r^2)
def gv (c : ℕ → ℝ) (y : ℝ) (x : Space) : ℝ := ∑ k ∈ range 33, c k*ga (kt k) y x
@[fun_prop] lemma gv_t (c y) : Tempered (gv c y) := by unfold gv; /-> ⊢ Tempered fun x => ∑ k ∈ range 33, c k * ga (kt k) y x -/ fun_prop
lemma gv_eq (c y x) : gv c y x = gs c ‖x-ce y‖ := rfl
section
variable {A : ℝ} (h : ∀ i, 0<pA i+A) (B C : ℝ) (i j : ℕ)
include h
lemma Sp_eq : ∫ x, ps A B C i x*ps A B C j x = Sp i j A B C := by
  simp only [ps, pr_mul]; /-> ⊢ ∫ (x : Space), pr (pa i + pa j) (pb i + pb j) (pc i + pc j) (pA i + A + (pA j + A)) (pB i + B + (pB j + B)) (pC i + C + (pC j + C)) x = Sp i j A B C -/ exact pr_i (add_pos (h i) (h j)) ..
lemma Tp_eq : ∑ k, (∫ x, pd (unit k) (ps A B C i) x*pd (unit k) (ps A B C j) x)/2 = Tp i j A B C := by
  have := form_pr (h j) 0 0 0 (pa j) (pb j) (pc j) (pB j+B) (pC j+C) (V := fun _ => 0) (f := ps A B C i) (by fun_prop) (pr_tr (h i) ..)
  --> this : form₁ (fun x => 0 + qp 0 0 0 x) (ps A B C i) (pr (pa j) (pb j) (pc j) (pA j + A) (pB j + B) (pC j + C)) = ∫ (x : Space), ps A B C i x * (0 * pr (pa j) (pb j) (pc j) (pA j + A) (pB j + B) (pC j + C) x + hp 0 0 0 (pa j) (pb j) (pc j) (pA j + A) (pB j + B) (pC j + C) x)
  rw [form₁_eq (φ := ps A B C i) (by fun_prop) (pr_tr (h i) ..) (pr_tr (h j) ..)] at this
  --> this : ∑ k, (∫ (x : Space), pd (unit k) (ps A B C i) x * pd (unit k) … x) / 2 + ∫ (x : Space), (0 + qp 0 0 0 x) * (ps A B C i x * …) = ∫ (x : Space), ps A B C i x * (0 * pr (pa j) (pb j) (pc j) (pA j + A) (pB j + B) (pC j + C) x + …)
  simp only [qp, zero_mul, add_zero, zero_add, integral_zero] at this
  --> this : … = ∫ (x : Space), ps A B C i x * …
  refine this.trans ?_
  --> ⊢ ∫ (x : Space), ps A B C i x * hp 0 0 0 (pa j) (pb j) (pc j) (pA j + A) (pB j + B) (pC j + C) x = Tp i j A B C
  have p := add_pos (h i) (h j); have t := pr_tr p
  --> p : 0 < pA i + A + (pA j + A)
  --> t : ∀ (a b c : ℕ) (B C : ℝ), Trial (pr a b c (pA i + A + (pA j + A)) B C)
  simp only [hp, mul_sum, ps, mul_left_comm (pr ..), pr_mul]; ilin; simp only [pr_i p]; /-> ⊢ ∑ x ∈ range 9, ok x (pa j) (pb j) (pc j) (pA j + A) (pB j + B) 0 0 0 * I3 (pa i + oa x (pa j)) (pb i + ob x (pb j)) (pc i + oc x (pc j)) (pA i + A + (pA j + A)) (pB i + B + (pB j + B)) (pC i + C + (pC j + C)) = Tp i j A B C -/ rfl
lemma Vp_eq (y) : ∫ x, gv kL2 y x*(ps A B C i x*ps A B C j x) = Vp i j A B C y := by
  have p (k) := add_pos_of_pos_of_nonneg (add_pos (h i) (h j)) (kt0 k)
  --> p : ∀ (k : ℕ), 0 < pA i + A + (pA j + A) + kt k
  simp only [ps, pr_mul, gv, sum_mul, mul_assoc, ga_pr]
  --> ⊢ ∫ (x : Space), ∑ x_1 ∈ range 33, kL2 x_1 * pr (pa i + pa j) (pb i + pb j) (pc i + pc j) (pA i + A + (pA j + A) + kt x_1) (pB i + B + (pB j + B) + kt x_1 * y) (pC i + C + (pC j + C) + kt x_1 * (y * y)) x = Vp i j A B C y
  rw [integral_finsetSum _ fun k _ => (pr_tr (p k) ..).rapid.integrable.const_mul _]
  --> ⊢ ∑ i_1 ∈ range 33, ∫ (a : Space), kL2 i_1 * pr (pa i + pa j) (pb i + pb j) (pc i + pc j) (pA i + A + (pA j + A) + kt i_1) (pB i + B + (pB j + B) + kt i_1 * y) (pC i + C + (pC j + C) + kt i_1 * (y * y)) a = Vp i j A B C y
  simp only [integral_const_mul, pr_i (p _), Vp, Ig, mul_assoc]
end
def sf (n : ℕ) (c : ℕ → ℝ) (i : ℕ → ℕ) (x : Space) : ℝ := ∑ t ∈ range n, c t*pm (i t) x
@[fun_prop] lemma sf_tr (n c i) : Trial (sf n c i) := by unfold sf; /-> ⊢ Trial fun x => ∑ t ∈ range n, c t * pm (i t) x -/ fun_prop
@[fun_prop] lemma sf_df (n c i) : Differentiable ℝ (sf n c i) := by unfold sf; /-> ⊢ Differentiable ℝ fun x => ∑ t ∈ range n, c t * pm (i t) x -/ fun_prop
def fo (p : ℕ) := sf (flen p) (fc p) (fi p)
@[fun_prop] lemma fo_tr (p) : Trial (fo p) := sf_tr ..
def inter (K ρ σ : Space → ℝ) : ℝ := ∫ x, ∫ y, ρ x*σ y*K (x-y)
def gk (n : ℕ) (c t : ℕ → ℝ) (x : Space) : ℝ := ∑ k ∈ range n, c k*ga (t k) 0 x
lemma gk_t (n c) {t : ℕ → ℝ} (h : ∀ k, 0≤t k) : Tempered (gk n c t) := by
  have := fun k => ga_t (h k) 0; unfold gk; /-> this : ∀ (k : ℕ), Tempered (ga (t k) 0)  ⊢ Tempered fun x => ∑ k ∈ range n, c k * ga (t k) 0 x -/ fun_prop
section
variable {K ρ σ : Space → ℝ} {u : ℕ → Space → ℝ}
lemma inter_p (hK : Tempered K) (h : Trial ρ) (h' : Trial σ) : Integrable (fun p : Space × Space => ρ p.1*σ p.2*K (p.1-p.2)) := by fun_prop
lemma inter_l (hK : Tempered K) (h : ∀ i, Trial (u i)) (h' : Trial σ) (s : Finset ℕ) (c : ℕ → ℝ) :
    inter K (fun x => ∑ i ∈ s, c i*u i x) σ = ∑ i ∈ s, c i*inter K (u i) σ := by
  simpa [inter] using interaction_sum_sum (K := K) (by fun_prop) s {0} c (fun _ => 1) (fun i _ => (h i).rapid) (fun _ _ => h'.rapid)
lemma inter_r (hK : Tempered K) (h : ∀ i, Trial (u i)) (h' : Trial σ) (s : Finset ℕ) (c : ℕ → ℝ) :
    inter K σ (fun x => ∑ i ∈ s, c i*u i x) = ∑ i ∈ s, c i*inter K σ (u i) := by
  simpa [inter] using interaction_sum_sum (K := K) (by fun_prop) {0} s (fun _ => 1) c (fun _ _ => h'.rapid) (fun i _ => (h i).rapid)
lemma gk_neg (n c t x y) : gk n c t (x-y) = gk n c t (y-x) := by simp [gk, ga, norm_sub_rev]
lemma inter_c (hK : Tempered K) (s : ∀ x y, K (x-y) = K (y-x)) (h : Trial ρ) (h' : Trial σ) : inter K ρ σ = inter K σ ρ := by
  unfold inter; rw [integral_integral_swap (inter_p hK h h')]; icon x; icon y; simp only [s x y]; /-> x y : Space  ⊢ ρ y * σ x * K (y - x) = σ x * ρ y * K (y - x) -/ ring
lemma inter_gk (n c) {t : ℕ → ℝ} (ht : ∀ k, 0≤t k) (h : Trial ρ) (h' : Trial σ) : inter (gk n c t) ρ σ = ∑ k ∈ range n, c k*inter (ga (t k) 0) ρ σ := by
  have e {K} (hK : Tempered K) : inter K ρ σ = ∫ p : Space × Space, ρ p.1*σ p.2*K (p.1-p.2) := (integral_prod _ (inter_p hK h h')).symm
  simp only [e (gk_t n c ht), e (ga_t (ht _) 0), gk, mul_sum, mul_left_comm _ (c _)]
  --> ⊢ ∫ (p : Space × Space), ∑ x ∈ range n, c x * (ρ p.1 * σ p.2 * ga (t x) 0 (p.1 - p.2)) = ∑ x ∈ range n, c x * ∫ (p : Space × Space), ρ p.1 * σ p.2 * ga (t x) 0 (p.1 - p.2)
  rw [integral_finsetSum _ fun k _ => (inter_p (ga_t (ht k) 0) h h').const_mul _]; /-> ⊢ ∑ i ∈ range n, ∫ (a : Space × Space), c i * (ρ a.1 * σ a.2 * ga (t i) 0 (a.1 - a.2)) = … -/ simp only [integral_const_mul]
end
lemma inter_pr {A D t : ℝ} (h : 0<A) (h' : 0<D) (ht : 0≤t) (a b c a' b' c' B C E F) :
    inter (ga t 0) (pr a b c A B C) (pr a' b' c' D E F) = G2 a A 0 0 a' D 0 0 t*G2 b A B C b' D E F t*G2 c A 0 0 c' D 0 0 t := by
  simp only [← g2_i h h' ht]; rw [← i3]; icon x; beta_reduce; rw [← i3]; icon y
  --> x y : Space
  --> ⊢ (fun y => pr a b c A B C x * pr a' b' c' D E F y * ga t 0 (x - y)) y = (fun x_1 => g1 a A 0 0 (x.ofLp 0) * g1 a' D 0 0 (x_1.ofLp 0) * rexp (-t * (x.ofLp 0 - x_1.ofLp 0) ^ 2) * (g1 b A B C (x.ofLp 1) * g1 b' D E F (x_1.ofLp 1) * rexp (-t * (x.ofLp 1 - x_1.ofLp 1) ^ 2)) * (g1 c A 0 0 (x.ofLp 2) * g1 c' D 0 0 (x_1.ofLp 2) * rexp (-t * (x.ofLp 2 - x_1.ofLp 2) ^ 2))) y
  simp only [pr, ga, dsq, mul_add, exp_add, PiLp.sub_apply, sub_zero]; ring
lemma memo (lo hi u : ℕ) (g : ℕ → ℝ) : (if lo≤u ∧ u<hi then (if lo+(u-lo)<hi then g (lo+(u-lo)) else 0) else g u) = g u := by
  by_cases h : lo≤u ∧ u<hi <;> simp [h]
lemma of_one {p : Prop} [Decidable p] (h : (if p then 1 else 0 : ℕ) = 1) : p := by by_contra n; simp [n] at h
end BH
end
end

-- Module Er
def Er.Facts : Prop :=
  (∀ «p» : ℕ, «p» < Numerics.«MO» → (∀ «q» : ℕ, «q» < Numerics.«MO» → (∀ «t» : ℕ, «t» < (Numerics.«flen» «p») → (∀ «s» : ℕ, «s» < (Numerics.«flen» «q») → ((Numerics.«em» (Numerics.«fi» «p» «t») (Numerics.«fi» «q» «s») (Numerics.«eun» ((Numerics.«fi» «p» «t») - Numerics.«NT») ((Numerics.«fi» «q» «s») - Numerics.«NT»))) = (1 : ℕ)))))) ∧
  (∀ «p» : ℕ, «p» < Numerics.«MO» → (∀ «q» : ℕ, «q» < Numerics.«MO» → ((((Numerics.«ep1» (Numerics.«epi» «p» «q»)) = «p») ∧ ((Numerics.«ep2» (Numerics.«epi» «p» «q»)) = «q»)) ∨ (((Numerics.«ep1» (Numerics.«epi» «p» «q»)) = «q») ∧ ((Numerics.«ep2» (Numerics.«epi» «p» «q»)) = «p»))))) ∧
  True
section
noncomputable section
namespace BH
open QM Numerics Finset Real
def eK := gk 23 (fun k => fcd k) ft
@[fun_prop] lemma eK_t : Tempered eK := gk_t _ _ ft0
def eO (p : ℕ) := sf (flen p) (fc p) (fi p)
@[fun_prop] lemma eO_t (p) : Trial (eO p) := sf_tr ..
lemma eJ_eq {i j u i' j' v} (h : em i j u = 1) (h' : em i' j' v = 1) : eJ u v = inter eK (fun x => pm i x*pm j x) (fun x => pm i' x*pm j' x) := by
  have X (k d e) : eX k d e = eXd k d e := memo _ _ _ (eXd k d)
  have dp (d) : 0<edA d := add_pos (lt_max_of_lt_right (by norm_num)) (lt_max_of_lt_right (by norm_num))
  have Y (k d e) : eXX k d e = G2 (edn d) (edA d) (edB d) (edC d) (edn e) (edA e) (edB e) (edC e) (ft k) := by
    simp only [eXX, X, eXd, G2f_eq (dp _) (ft0 k)]; /-> ⊢ (if e ≤ d then … else G2 (edn e) (edA e) (edB e) (edC e) (edn d) (edA d) (edB d) (edC d) (ft k)) = G2 (edn d) (edA d) (edB d) (edC d) (edn e) (edA e) (edB e) (edC e) (ft k) -/ rw [G2_c (dp e) (dp d) (ft0 k), ite_self]
  rw [show eJ u v = eJd u v from memo _ _ _ (eJd u), eK, inter_gk _ _ ft0 (by fun_prop) (by fun_prop), eJd]
  --> ⊢ ∑ k ∈ range 23, fcd k * eXX k (eux u) (eux v) * eXX k (euy u) (euy v) * eXX k (euz u) (euz v) = ∑ k ∈ range 23, fcd k * inter (ga (ft k) 0) (fun x => pm i x * pm j x) fun x => pm i' x * pm j' x
  scon k hk
  --> k : ℕ;  hk : k ∈ range 23
  --> ⊢ fcd k * eXX k (eux u) (eux v) * eXX k (euy u) (euy v) * eXX k (euz u) (euz v) = fcd k * inter (ga (ft k) 0) (fun x => pm i x * pm j x) fun x => pm i' x * pm j' x
  simp only [pm, pr_mul]; rw [inter_pr (add_pos (pA_pos _) (pA_pos _)) (add_pos (pA_pos _) (pA_pos _)) (ft0 k)]
  --> ⊢ … = fcd k * (G2 (pa i + pa j) (pA i + pA j) 0 0 (pa i' + pa j') (pA i' + pA j') 0 0 (ft k) * G2 (pb i + pb j) (pA i + pA j) (pB i + pB j) (pC i + pC j) (pb i' + pb j') (pA i' + pA j') (pB i' + pB j') (pC i' + pC j') (ft k) * G2 (pc i + pc j) (pA i + pA j) 0 0 (pc i' + pc j') (pA i' + pA j') 0 0 (ft k))
  simp only [Y, of_one h, of_one h', mul_assoc]
lemma eE_eq (H : Er.Facts) {p q r s} (hp : p<MO) (hq : q<MO) (hr : r<MO) (hs : s<MO) :
    eE p q r s = inter eK (fun x => eO p x*eO q x) (fun x => eO r x*eO s x) := by
  have e (p q) : (fun x => eO p x*eO q x) = fun x => ∑ t ∈ range (flen p), fc p t*∑ s ∈ range (flen q), fc q s*(pm (fi p t) x*pm (fi q s) x) := by
    ext x; simp only [eO, sf]; rw [sum_mul]; simp only [mul_sum]; scon t ht; scon s hs; /-> hs✝ : s✝ < MO;  x : Space;  t : ℕ;  ht : t ∈ range (flen p);  hs : s ∈ range (flen q)  ⊢ fc p t * pm (fi p t) x * (fc q s * pm (fi q s) x) = fc p t * (fc q s * (pm (fi p t) x * pm (fi q s) x)) -/ ring
  have W (a b) (ha : ep1 a<MO ∧ ep2 a<MO) (hb : ep1 b<MO ∧ ep2 b<MO) : eW a b = inter eK (fun x => eO (ep1 a) x*eO (ep2 a) x) (fun x => eO (ep1 b) x*eO (ep2 b) x) := by
    refine (memo _ _ _ (eWd a)).trans ?_
    --> ⊢ eWd a b = inter eK (fun x => eO (ep1 a) x * eO (ep2 a) x) fun x => eO (ep1 b) x * eO (ep2 b) x
    rw [e (ep1 b), inter_r eK_t (by intro; fun_prop) (by fun_prop), eWd]; scon t ht; congr 1
    --> t : ℕ;  ht : t ∈ range (flen (ep1 b))
    --> ⊢ ∑ s ∈ range (flen (ep2 b)), fc (ep2 b) s * eH a (eun (fi (ep1 b) t - NT) (fi (ep2 b) s - NT)) = inter eK … fun x => ∑ s ∈ range (flen (ep2 b)), fc (ep2 b) s * (pm (fi (ep1 b) t) x * pm (fi (ep2 b) s) x)
    rw [inter_r eK_t (by intro; fun_prop) (by fun_prop)]; scon s hs; congr 1
    --> hs✝ : s✝ < MO;  hs : s ∈ range (flen (ep2 b))
    --> ⊢ … = inter eK … fun x => pm (fi (ep1 b) t) x * pm (fi (ep2 b) s) x
    refine (memo _ _ _ (eHd a)).trans ?_
    --> ⊢ eHd a (eun (fi (ep1 b) t - NT) (fi (ep2 b) s - NT)) = inter eK (fun x => eO (ep1 a) x * eO (ep2 a) x) fun x => pm (fi (ep1 b) t) x * pm (fi (ep2 b) s) x
    rw [e, inter_l eK_t (by intro; fun_prop) (by fun_prop), eHd]; scon t' ht'; congr 1
    --> t' : ℕ;  ht' : t' ∈ range (flen (ep1 a))
    --> ⊢ eQQ (fi (ep1 a) t' - NT) (ep2 a) … = inter eK (fun x => ∑ s ∈ range (flen (ep2 a)), fc (ep2 a) s * (pm (fi (ep1 a) t') x * pm (fi (ep2 a) s) x)) …
    have Q (i q v) : eQQ i q v = ∑ t ∈ range (flen q), fc q t*eJ (eun i (fi q t-NT)) v := by
      unfold eQQ; split_ifs with h
      --> h : eri (erid i q) = i ∧ erq (erid i q) = q
      --> ⊢ eQ (erid i q) v = ∑ t ∈ range (flen q), fc q t * eJ (eun i (fi q t - NT)) v
      · refine (memo _ _ _ (eQd _)).trans ?_; /-> ⊢ eQd (erid i q) v = ∑ t ∈ range (flen q), fc q t * eJ (eun i (fi q t - NT)) v -/ rw [eQd, h.1, h.2]
      --> h : ¬(eri (erid i q) = i ∧ erq (erid i q) = q)
      --> ⊢ … = ∑ t ∈ range (flen q), fc q t * eJ (eun i (fi q t - NT)) v
      · rfl
    rw [inter_l eK_t (by intro; fun_prop) (by fun_prop), Q]; scon s' hs'; congr 1
    --> s' : ℕ;  hs' : s' ∈ range (flen (ep2 a))
    --> ⊢ eJ (eun (fi (ep1 a) t' - NT) (fi (ep2 a) s' - NT)) … = inter eK (fun x => pm (fi (ep1 a) t') x * pm (fi (ep2 a) s') x) …
    rw [mem_range] at *
    --> ht : t < flen (ep1 b);  hs : s < flen (ep2 b);  ht' : t' < flen (ep1 a);  hs' : s' < flen (ep2 a)
    exact eJ_eq (H.1 _ ha.1 _ ha.2 _ ht' _ hs') (H.1 _ hb.1 _ hb.2 _ ht _ hs)
  have P {p q} (hp : p<MO) (hq : q<MO) : (ep1 (epi p q)<MO ∧ ep2 (epi p q)<MO) ∧ (fun x => eO (ep1 (epi p q)) x*eO (ep2 (epi p q)) x) = fun x => eO p x*eO q x := by
    rcases H.2.1 p hp q hq with h|h <;> simp [h.1, h.2, hp, hq, mul_comm]
  have a := P hp hq; have b := P hr hs
  --> a : (ep1 (epi p q) < MO ∧ ep2 (epi p q) < MO) ∧ (fun x => eO (ep1 (epi p q)) x * eO (ep2 (epi p q)) x) = fun x => eO p x * eO q x
  --> b : (ep1 (epi r s) < MO ∧ ep2 (epi r s) < MO) ∧ (fun x => eO (ep1 (epi r s)) x * eO (ep2 (epi r s)) x) = fun x => eO r x * eO s x
  rw [eE, W _ _ a.1 b.1, W _ _ b.1 a.1, a.2, b.2, inter_c eK_t (gk_neg _ _ _) (by fun_prop) (by fun_prop), ite_self]
end BH
end
end

-- Module Pw
def Pw.Facts : Prop :=
  (∀ «i» : ℕ, «i» < (5000 : ℕ) → ((0 : ℝ) ≤ ((Numerics.«c1» (Numerics.«mesh» «i») (Numerics.«mesh» («i» + (1 : ℕ))) (0 : ℕ)) + (∑ «k» ∈ Finset.range (8 : ℕ), (min (0 : ℝ) (Numerics.«c1» (Numerics.«mesh» «i») (Numerics.«mesh» («i» + (1 : ℕ))) («k» + (1 : ℕ)))))))) ∧
  (∀ «i» : … (the rest restates the numerics in Lean)
section
noncomputable section
namespace BH
open QM Numerics Finset Real
def eb (e : ℕ) (s : ℝ) : ℝ := ∑ j ∈ range 9, kE e j*exp (-kt (33+j)*s)
def FF (r : ℝ) : ℝ := ∑ j ∈ range 23, fcd j*exp (-ft j*r^2)
lemma mbg {r₀ a : ℝ} (c : ℝ) (h : 0 ≤ a) : Minorant r₀ 8 (fun x => c*exp (-a*x^2)) (bg c a) := by
  unfold bg; by_cases z : a=0
  --> z : a = 0
  --> ⊢ Minorant r₀ 8 (fun x => c * rexp (-a * x ^ 2)) fun r R k => if a = 0 then if k = 0 then c else 0 else qm_below_gaussian c a 8 r R k
  · intro r R x _ _ _ _ _; /-> r R x : ℝ;  a✝⁴ : 0 ≤ r₀;  a✝³ : r₀ ≤ r;  a✝² : 0 < x;  a✝¹ : r ≤ x;  a✝ : r < R → x ≤ R  ⊢ ∑ k ∈ range (8 + 1), (fun r R k => …) r R k * (if r < R then (x ^ 2 - r ^ 2) / (R ^ 2 - r ^ 2) else 0) ^ k ≤ (fun x => c * rexp (-a * x ^ 2)) x -/ simp [z]
  --> z : ¬a = 0
  --> ⊢ Minorant r₀ 8 (fun x => c * rexp (-a * x ^ 2)) fun r R k => if a = 0 then if k = 0 then c else 0 else qm_below_gaussian c a 8 r R k
  · simp only [z, if_false]; /-> ⊢ Minorant r₀ 8 (fun x => c * rexp (-a * x ^ 2)) fun r R k => qm_below_gaussian c a 8 r R k -/ exact minorant_gaussian c h
structure PW (r : ℝ) : Prop where
  a : 1/r ≤ gs kU r+gs kw r+0.0000015/r^2
  b : gs kL2 r ≤ 1/r
  c : 0<FF r ∧ 1 ≤ (1/r-gs kw r+0.00003)*FF r
  d : 6/0.999919*gs kU r-0.056 ≤ 0.94*exp (-0.009*r^2)*(6.6*gs kL2 r-0.6545)
  e : 0 ≤ eb 0 (r^2)
  f : 0 ≤ eb 1 (r^2)
  g : eb 0 (r^2) ≤ pv 0
  h : r^2 ≤ (76.7+r^2)*(1-0.94*exp (-0.009*r^2))
  i : pv 3^2 ≤ 0.005
lemma pw (H : Pw.Facts) {r : ℝ} (hr : 0<r) : PW r := by
  obtain ⟨h1,h2,h3,h4,h5,h6,h7,h8,h9,h10,⟨h11,h12⟩,-⟩ := H
  --> h1 : ∀ i < 5000, 0 ≤ c1 (mesh i) (mesh (i + 1)) 0 + ∑ k ∈ range 8, min 0 (c1 (mesh i) (mesh (i + 1)) (k + 1))
  --> h2 : ∀ i < 5000, 0 ≤ c2 (mesh i) (mesh (i + 1)) 0 + ∑ k ∈ range 8, min 0 (c2 (mesh i) (mesh (i + 1)) (k + 1))
  --> h3 : ∀ i < 5000, 0 ≤ c3 (mesh i) (mesh (i + 1)) 0 + ∑ k ∈ range 8, min 0 (c3 (mesh i) (mesh (i + 1)) (k + 1))
  --> h4 : ∀ i < 5000, -3e-5 ≤ c4 (mesh i) (mesh (i + 1)) 0 + ∑ k ∈ range 8, min 0 (c4 (mesh i) (mesh (i + 1)) (k + 1))
  --> h5 : ∀ i < 5000, 1 ≤ c5 (mesh i) (mesh (i + 1)) 0 + ∑ k ∈ range 8, min 0 (c5 (mesh i) (mesh (i + 1)) (k + 1))
  --> h6 : ∀ i < 5000, -56e-3 ≤ c6 (mesh i) (mesh (i + 1)) 0 + ∑ k ∈ range 8, min 0 (c6 (mesh i) (mesh (i + 1)) (k + 1))
  --> h7 : ∀ i < 5000, 0 ≤ c7 (mesh i) (mesh (i + 1)) 0 + ∑ k ∈ range 8, min 0 (c7 (mesh i) (mesh (i + 1)) (k + 1))
  --> h8 : ∀ i < 5000, 0 ≤ c8 (mesh i) (mesh (i + 1)) 0 + ∑ k ∈ range 8, min 0 (c8 (mesh i) (mesh (i + 1)) (k + 1))
  --> h9 : ∀ i < 5000, -pv 0 ≤ c9 (mesh i) (mesh (i + 1)) 0 + ∑ k ∈ range 8, min 0 (c9 (mesh i) (mesh (i + 1)) (k + 1))
  --> h10 : ∀ i < 5000, -76.7 ≤ c10 (mesh i) (mesh (i + 1)) 0 + ∑ k ∈ range 8, min 0 (c10 (mesh i) (mesh (i + 1)) (k + 1))
  --> h11 : ∀ j < 9, kt 33 ≤ kt (33 + j);  h12 : pv 3 ^ 2 ≤ 5e-3
  have L {f P B} (c : ∀ i<5000, B ≤ P (mesh i) (mesh (i+1)) 0+∑ k ∈ range 8, min 0 (P (mesh i) (mesh (i+1)) (k+1))) (h : Minorant (mesh 0) 8 f P) : B ≤ f r :=
    h.le c (by norm_num) (by simp [mesh]) hr (by simp [mesh, hr.le]) (by simp [mesh])
  have a1 := L (P := c1) h1 ((minorant_poles _ _ (by norm_num)).add (.sum fun j _ => mbg _ (kt0 _)))
  --> a1 : 0 ≤ 15e-7 / r ^ 2 + -1 / r + ∑ j ∈ range 33, (kU j + kw j) * rexp (-kt j * r ^ 2)
  have a2 := L (P := c2) h2 ((minorant_poles _ _ (by norm_num)).add (.sum fun j _ => mbg _ (kt0 _)))
  --> a2 : 0 ≤ 0 / r ^ 2 + 1 / r + ∑ j ∈ range 33, -kL j * rexp (-kt j * r ^ 2)
  have a3 := L (P := c3) h3 ((minorant_poles _ _ (by norm_num)).add (.sum fun j _ => mbg _ (kt0 _)))
  --> a3 : 0 ≤ 0 / r ^ 2 + 1 / r + ∑ j ∈ range 33, -kL2 j * rexp (-kt j * r ^ 2)
  have a4 := L (P := c4) h4 (.sum fun j _ => mbg _ (kt0 _))
  --> a4 : -3e-5 ≤ ∑ j ∈ range 33, (kL j - kw j) * rexp (-kt j * r ^ 2)
  have a5 := L (P := c5) h5 (.add (.sum fun j _ => mbg _ (ft0 _)) (.sum fun l _ => .sum fun j _ => mbg _ (add_nonneg (kt0 _) (ft0 _))))
  --> a5 : 1 ≤ ∑ j ∈ range 23, 3e-5 * fcd j * rexp (-ft j * r ^ 2) + ∑ j ∈ range 23, ∑ j_1 ∈ range 33, (kL j_1 - kw j_1) * fcd j * rexp (-(kt j_1 + ft j) * r ^ 2)
  have a6 := L (P := c6) h6 (.add (.add (.sum fun j _ => mbg _ (add_nonneg (kt0 _) (by norm_num))) (.sum fun j _ => mbg _ (kt0 _))) (minorant_gaussian _ (by norm_num)))
  --> a6 : -56e-3 ≤ ∑ j ∈ range 33, 0.94 * 6.6 * kL2 j * rexp (-(kt j + 9e-3) * r ^ 2) + ∑ j ∈ range 33, -6 / 0.999919 * kU j * rexp (-kt j * r ^ 2) + -0.94 * 0.6545 * rexp (-9e-3 * r ^ 2)
  have a7 := L (P := c7) h7 (.sum fun j hj => mbg _ (sub_nonneg.2 (h11 j (by simpa using hj))))
  --> a7 : 0 ≤ ∑ j ∈ range 9, kE 0 j * rexp (-(kt (33 + j) - kt 33) * r ^ 2)
  have a8 := L (P := c8) h8 (.sum fun j hj => mbg _ (sub_nonneg.2 (h11 j (by simpa using hj))))
  --> a8 : 0 ≤ ∑ j ∈ range 9, kE 1 j * rexp (-(kt (33 + j) - kt 33) * r ^ 2)
  have a9 := L (P := c9) h9 (.sum fun j _ => mbg _ (kt0 _))
  --> a9 : -pv 0 ≤ ∑ j ∈ range 9, -kE 0 j * rexp (-kt (33 + j) * r ^ 2)
  have a10 := L (P := c10) h10 (.add (minorant_gaussian _ (by norm_num)) (minorant_shell _ (by norm_num)))
  --> a10 : -76.7 ≤ -0.94 * 76.7 * rexp (-9e-3 * r ^ 2) + -0.94 * r ^ 2 * rexp (-9e-3 * r ^ 2)
  have sh (e) (h : 0 ≤ ∑ j ∈ range 9, kE e j*exp (-(kt (33+j)-kt 33)*r^2)) : 0 ≤ eb e (r^2) := by
    refine (mul_nonneg h (exp_pos (-kt 33*r^2)).le).trans_eq ?_
    --> ⊢ (∑ j ∈ range 9, kE e j * rexp (-(kt (33 + j) - kt 33) * r ^ 2)) * rexp (-kt 33 * r ^ 2) = eb e (r ^ 2)
    rw [sum_mul, eb]; scon j hj; rw [mul_assoc, ← exp_add]; congr 2; /-> j : ℕ;  hj : j ∈ range 9  ⊢ -(kt (33 + j) - kt 33) * r ^ 2 + -kt 33 * r ^ 2 = -kt (33 + j) * r ^ 2 -/ ring
  refine ⟨?_,?_,?_,?_,sh _ a7,sh _ a8,?_,?_,h12⟩
  --> ⊢ 1 / r ≤ gs kU r + gs kw r + 15e-7 / r ^ 2
  · simp only [add_mul, sum_add_distrib, neg_div] at a1; unfold gs; /-> a1 : 0 ≤ 15e-7 / r ^ 2 + -(1 / r) + (∑ x ∈ range 33, kU x * rexp (-kt x * r ^ 2) + ∑ x ∈ range 33, kw x * rexp (-kt x * r ^ 2))  ⊢ 1 / r ≤ ∑ k ∈ range 33, kU k * rexp (-kt k * r ^ 2) + ∑ k ∈ range 33, kw k * rexp (-kt k * r ^ 2) + 15e-7 / r ^ 2 -/ linarith
  --> ⊢ gs kL2 r ≤ 1 / r
  · simpa [gs] using a3
  --> ⊢ 0 < FF r ∧ 1 ≤ (1 / r - gs kw r + 3e-5) * FF r
  · have b : gs kL r ≤ 1/r := by simpa [gs] using a2
    have c : -0.00003 ≤ gs kL r-gs kw r := by simpa only [gs, sub_mul, sum_sub_distrib] using a4
    have d : 1 ≤ (gs kL r-gs kw r+0.00003)*FF r := by
      refine a5.trans_eq ?_
      --> ⊢ ∑ j ∈ range 23, 3e-5 * fcd j * rexp (-ft j * r ^ 2) + ∑ j ∈ range 23, ∑ j_1 ∈ range 33, (kL j_1 - kw j_1) * fcd j * rexp (-(kt j_1 + ft j) * r ^ 2) = (gs kL r - gs kw r + 3e-5) * FF r
      rw [FF, mul_sum, ← sum_add_distrib]; scon l hl
      --> l : ℕ;  hl : l ∈ range 23
      --> ⊢ 3e-5 * fcd l * rexp (-ft l * r ^ 2) + ∑ j ∈ range 33, (kL j - kw j) * fcd l * rexp (-(kt j + ft l) * r ^ 2) = (gs kL r - gs kw r + 3e-5) * (fcd l * rexp (-ft l * r ^ 2))
      rw [add_mul, add_comm, gs, gs, ← sum_sub_distrib, sum_mul, mul_assoc]; congr 1; scon j hj
      --> j : ℕ;  hj : j ∈ range 33
      --> ⊢ … = (kL j * rexp (-kt j * r ^ 2) - kw j * rexp (-kt j * r ^ 2)) * (fcd l * rexp (-ft l * r ^ 2))
      rw [neg_add, add_mul, exp_add]; /-> ⊢ (kL j - kw j) * fcd l * (rexp (-kt j * r ^ 2) * rexp (-ft l * r ^ 2)) = … -/ ring
    have : 0<FF r := by by_contra! n; /-> n : FF r ≤ 0  ⊢ False -/ nlinarith
    exact ⟨this, by nlinarith⟩
  --> ⊢ 6 / 0.999919 * gs kU r - 56e-3 ≤ 0.94 * rexp (-9e-3 * r ^ 2) * (6.6 * gs kL2 r - 0.6545)
  · have : ∑ j ∈ range 33, 0.94*6.6*kL2 j*exp (-(kt j+0.009)*r^2) = 0.94*6.6*exp (-0.009*r^2)*gs kL2 r := by
      rw [gs, mul_sum]; scon j hj; rw [neg_add, add_mul, exp_add]; /-> j : ℕ;  hj : j ∈ range 33  ⊢ 0.94 * 6.6 * kL2 j * (rexp (-kt j * r ^ 2) * rexp (-9e-3 * r ^ 2)) = 0.94 * 6.6 * rexp (-9e-3 * r ^ 2) * (kL2 j * rexp (-kt j * r ^ 2)) -/ ring
    rw [this] at a6; simp only [mul_assoc, ← mul_sum] at a6; unfold gs at *; linarith
  --> ⊢ eb 0 (r ^ 2) ≤ pv 0
  · simpa [eb] using a9
  --> ⊢ r ^ 2 ≤ (76.7 + r ^ 2) * (1 - 0.94 * rexp (-9e-3 * r ^ 2))
  · linarith
def aa (s : ℝ) : ℝ := 0.999919*(pv 0-eb 0 s)
def Om (al ka s : ℝ) : ℝ := al*(s^3*(aa s-pv 1)-4.5*s^2)+ka*(aa s-pv 1/6)
lemma agm {al ka c m d s : ℝ} (h : agok al ka c m d = 1) (hs : 0≤ s) : c*s+m*eb 1 s-d ≤ Om al ka s := by
  obtain ⟨a0,k0,m0,t1,t2,t3,h⟩ := of_one h
  --> a0 : 0 ≤ al;  k0 : 0 < ka;  m0 : 0 ≤ m;  t1 : 0 ≤ al * (0.999919 * (pv 0 - Eup 0 2000000) - pv 1)
  --> t2 : 0 ≤ ag1 al 2000000;  t3 : 0 ≤ hl 2000000 (ag1 al 2000000) - c
  --> h : ∀ i < 2000001, m * Eup 1 i - d ≤ hl i (hl i (ag1 al i) - c) + ka * (0.999919 * (pv 0 - Eup 0 i) - pv 1 / 6)
  obtain ⟨i,hi,l,u⟩ : ∃ i : ℕ, i<2000001 ∧ i/4000 ≤ s ∧ (i<2000000 → s ≤ (i+1)/4000) := by
    by_cases g : Nat.floor (s*4000)<2000000
    --> g : ⌊s * 4000⌋₊ < 2000000
    · exact ⟨Nat.floor (s*4000), by omega, by linarith [Nat.floor_le (a := s*4000) (by positivity)], fun _ => by linarith [Nat.lt_floor_add_one (s*4000)]⟩
    --> g : ¬⌊s * 4000⌋₊ < 2000000
    · rw [Nat.floor_lt (by positivity)] at g; /-> g : ¬s * 4000 < ↑2000000 -/ exact ⟨2000000, by omega, by push_cast at g ⊢; linarith, by simp⟩
  have E (e) : eb e s ≤ Eup e i := by
    refine sum_le_sum fun j _ => ?_
    --> j : ℕ;  x✝ : j ∈ range 9
    --> ⊢ kE e j * rexp (-kt (33 + j) * s) ≤ max (kE e j * rexp (-kt (33 + j) * (↑i / 4000))) (if i < 2000000 then kE e j * rexp (-kt (33 + j) * (↑(i + 1) / 4000)) else 0)
    have k := kt0 (33+j)
    --> k : 0 ≤ kt (33 + j)
    rcases le_total 0 (kE e j) with g|g
    --> g : 0 ≤ kE e j
    · exact le_max_of_le_left (mul_le_mul_of_nonneg_left (exp_le_exp.2 (by nlinarith)) g)
    --> g : kE e j ≤ 0
    · apply le_max_of_le_right; split_ifs with n
      --> n : i < 2000000
      --> ⊢ kE e j * rexp (-kt (33 + j) * s) ≤ kE e j * rexp (-kt (33 + j) * (↑(i + 1) / 4000))
      · exact mul_le_mul_of_nonpos_left (exp_le_exp.2 (by push_cast; nlinarith [u n])) g
      --> n : ¬i < 2000000  ⊢ kE e j * rexp (-kt (33 + j) * s) ≤ 0
      · exact mul_nonpos_of_nonpos_of_nonneg g (exp_pos _).le
  have L {x y} (g : x≤ y) (t : i=2000000 → 0≤ x) : hl i x ≤ s*y := by
    refine le_trans ?_ (mul_le_mul_of_nonneg_left g hs)
    --> ⊢ hl i x ≤ s * x
    rcases le_or_gt 0 x with p|p
    --> p : 0 ≤ x
    · exact min_le_of_left_le (by gcongr)
    --> p : x < 0
    · have := u (by by_contra; /-> this : ¬i < 2000000  ⊢ False -/ linarith [t (by omega)])
      --> this : s ≤ (↑i + 1) / 4000
      exact min_le_of_right_le (by push_cast; /-> ⊢ (↑i + 1) / 4000 * x ≤ s * x -/ nlinarith)
  have A : 0.999919*(pv 0-Eup 0 i) ≤ aa s := by unfold aa; /-> ⊢ 0.999919 * (pv 0 - Eup 0 i) ≤ 0.999919 * (pv 0 - eb 0 s) -/ linarith [E 0]
  have b1 := L (mul_le_mul_of_nonneg_left (sub_le_sub_right A (pv 1)) a0) (by rintro rfl; /-> hi : 2000000 < 2000001;  l : ↑2000000 / 4000 ≤ s;  u : 2000000 < 2000000 → s ≤ (↑2000000 + 1) / 4000;  E : ∀ (e : ℕ), eb e s ≤ Eup e 2000000;  L : ∀ {x y : ℝ}, x ≤ y → (2000000 = 2000000 → 0 ≤ x) → hl 2000000 x ≤ s * y;  A : 0.999919 * (pv 0 - Eup 0 2000000) ≤ aa s  ⊢ 0 ≤ al * (0.999919 * (pv 0 - Eup 0 2000000) - pv 1) -/ exact t1)
  --> b1 : hl i (al * (0.999919 * (pv 0 - Eup 0 i) - pv 1)) ≤ s * (al * (aa s - pv 1))
  have b2 := L (x := ag1 al i) (sub_le_sub_right b1 _) (by rintro rfl; /-> hi : 2000000 < 2000001;  l : ↑2000000 / 4000 ≤ s;  u : 2000000 < 2000000 → s ≤ (↑2000000 + 1) / 4000;  E : ∀ (e : ℕ), eb e s ≤ Eup e 2000000;  L : ∀ {x y : ℝ}, x ≤ y → (2000000 = 2000000 → 0 ≤ x) → hl 2000000 x ≤ s * y;  A : 0.999919 * (pv 0 - Eup 0 2000000) ≤ aa s;  b1 : hl 2000000 (al * (0.999919 * (pv 0 - Eup 0 2000000) - pv 1)) ≤ s * (al * (aa s - pv 1))  ⊢ 0 ≤ ag1 al 2000000 -/ exact t2)
  --> b2 : hl i (ag1 al i) ≤ s * (s * (al * (aa s - pv 1)) - 4.5 * al)
  have b3 := L (sub_le_sub_right b2 c) (by rintro rfl; exact t3)
  --> b3 : hl i (hl i (ag1 al i) - c) ≤ s * (s * (s * (al * (aa s - pv 1)) - 4.5 * al) - c)
  unfold Om; /-> ⊢ c * s + m * eb 1 s - d ≤ al * (s ^ 3 * (aa s - pv 1) - 4.5 * s ^ 2) + ka * (aa s - pv 1 / 6) -/ linarith [h i hi, mul_le_mul_of_nonneg_left A k0.le, mul_le_mul_of_nonneg_left (E 1) m0]
end BH
end
end

-- Module Ta
def Ta.Facts : Prop :=
  (∀ «n» : ℕ, «n» < (3 : ℕ) → (Numerics.psd (55 : ℕ) fun «i» «j» : ℕ => ((if («i» = «j») then ((1 : ℝ)) else (0 : ℝ)) - (Numerics.«aSt» «n» «i» «j»)))) ∧
  (∀ «n» : ℕ, «n» < (3 : ℕ) → (((∑ «j» ∈ Finset.range (55 : ℕ), ((Numerics.«aH» «n» (Numerics.«MO» + (((55 : ℕ) * «n») + «j»))) + ((0.605 : ℝ) * (Numerics.«aSt» «n» «j» «j»))))) ≤ ((0.0275 : ℝ) - (75.625 : ℝ)))) ∧
  True
section
noncomputable section
namespace BH
open QM Numerics Finset Real
def ip (f g : Space → ℝ) : ℝ := ∫ x, f x*g x
section
variable {f g h : Space → ℝ} {u : ℕ → Space → ℝ}
lemma ip_c (f g) : ip f g = ip g f := by simp [ip, mul_comm]
lemma ip_sq (f) : ∫ x, f x^2 = ip f f := by simp [ip, sq]
lemma ip_0 (f) : 0 ≤ ip f f := integral_nonneg fun _ => mul_self_nonneg _
lemma ip_sl (hu : ∀ i, Trial (u i)) (hg : Trial g) (s : Finset ℕ) (c : ℕ → ℝ) : ip (fun x => ∑ i ∈ s, c i*u i x) g = ∑ i ∈ s, c i*ip (u i) g := by
  simp only [ip, sum_mul, mul_assoc]; /-> ⊢ ∫ (x : Space), ∑ x_1 ∈ s, c x_1 * (u x_1 x * g x) = ∑ i ∈ s, c i * ∫ (x : Space), u i x * g x -/ ilin
lemma ip_sr (hu : ∀ i, Trial (u i)) (hg : Trial g) (s : Finset ℕ) (c : ℕ → ℝ) : ip g (fun x => ∑ i ∈ s, c i*u i x) = ∑ i ∈ s, c i*ip g (u i) := by
  simp only [ip_c g, ip_sl hu hg]
lemma ip_al (a : Trial f) (b : Trial g) (c : Trial h) : ip (fun x => f x+g x) h = ip f h+ip g h := by simp only [ip, add_mul]; ilin
lemma ip_ar (a : Trial f) (b : Trial g) (c : Trial h) : ip h (fun x => f x+g x) = ip h f+ip h g := by simp only [ip, mul_add]; /-> ⊢ ∫ (x : Space), h x * f x + h x * g x = (∫ (x : Space), h x * f x) + ∫ (x : Space), h x * g x -/ ilin
lemma ip_bl (a : Trial f) (b : Trial g) (c : Trial h) : ip (fun x => f x-g x) h = ip f h-ip g h := by simp only [ip, sub_mul]; ilin
lemma ip_br (a : Trial f) (b : Trial g) (c : Trial h) : ip h (fun x => f x-g x) = ip h f-ip h g := by simp only [ip, mul_sub]; /-> ⊢ ∫ (x : Space), h x * f x - h x * g x = (∫ (x : Space), h x * f x) - ∫ (x : Space), h x * g x -/ ilin
lemma ip_ml (c : ℝ) : ip (fun x => c*f x) h = c*ip f h := by simp only [ip, mul_assoc, integral_const_mul]
lemma ip_mr (c : ℝ) : ip h (fun x => c*f x) = c*ip h f := by simp only [ip_c h, ip_ml]
lemma ip_ss {v : ℕ → Space → ℝ} (hu : ∀ i, Trial (u i)) (hv : ∀ i, Trial (v i)) (n) (z : ℕ → ℝ) : ip (fun x => ∑ i ∈ range n, z i*u i x) (fun x => ∑ i ∈ range n, z i*v i x) = quad n (fun i j => ip (u i) (v j)) z :=
  integral_sum_mul_sum _ _ _ _ (by intros; /-> a✝¹ : i✝ ∈ range n;  a✝ : j✝ ∈ range n  ⊢ Integrable (fun x => u i✝ x * v j✝ x) volume -/ fun_prop)
lemma gram_le {n S} (h : psd n fun i j => (if i=j then 1 else 0)-S i j) (z) : quad n S z ≤ ∑ i ∈ range n, z i^2 := by
  refine (quad_le h z).trans_eq ?_
  unfold quad; scon i hi; simp [mem_range.1 hi, sq]
lemma bess {n} (hu : ∀ i, Trial (u i)) (G : psd n fun i j => (if i=j then 1 else 0)-ip (u i) (u j)) (hf : Trial f) : ∑ i ∈ range n, ip (u i) f^2 ≤ ip f f := by
  rw [← ip_sq]; /-> ⊢ ∑ i ∈ range n, ip (u i) f ^ 2 ≤ ∫ (x : Space), f x ^ 2 -/ exact bessel_of_gram_le _ (fun i _ => Decays₂.memLp (by fun_prop)) (gram_le G) (Decays₂.memLp (by fun_prop))
lemma near {n} (hu : ∀ i, Trial (u i)) (G : psd n fun i j => (if i=j then 1 else 0)-ip (u i) (u j)) (hf : Trial f) (hg : Trial g) (g1 : ip g g = 1) :
    ip g f^2 ≤ 1.3*(1-∑ i ∈ range n, ip g (u i)^2)*ip f f+4.34*∑ i ∈ range n, ip (u i) f^2 := by
  have b := bess hu G hg; simp only [ip_c (u _) g, g1] at b
  --> b : ∑ x ∈ range n, ip g (u x) ^ 2 ≤ 1
  have a1 := (ip_ss hu hu n fun i => ip g (u i)).trans_le (gram_le G _)
  --> a1 : (ip (fun x => ∑ i ∈ range n, ip g (u i) * u i x) fun x => ∑ i ∈ range n, ip g (u i) * u i x) ≤ ∑ i ∈ range n, ip g (u i) ^ 2
  have a2 := ip_sr hu hg (range n) fun i => ip g (u i)
  --> a2 : (ip g fun x => ∑ i ∈ range n, ip g (u i) * u i x) = ∑ i ∈ range n, ip g (u i) * ip g (u i)
  have a3 := ip_sl hu hf (range n) fun i => ip g (u i)
  --> a3 : ip (fun x => ∑ i ∈ range n, ip g (u i) * u i x) f = ∑ i ∈ range n, ip g (u i) * ip (u i) f
  have t : Trial fun x => ∑ i ∈ range n, ip g (u i)*u i x := by fun_prop
  generalize (fun x => ∑ i ∈ range n, ip g (u i)*u i x) = p at a1 a2 a3 t
  --> p : Space → ℝ;  a1 : ip p p ≤ ∑ i ∈ range n, ip g (u i) ^ 2
  --> a2 : ip g p = ∑ i ∈ range n, ip g (u i) * ip g (u i)
  --> a3 : ip p f = ∑ i ∈ range n, ip g (u i) * ip (u i) f;  t : Trial p
  have c : ip (fun x => g x-p x) f^2 ≤ _ := cauchy_schwarz (Decays₂.memLp (by fun_prop)) (Decays₂.memLp (by fun_prop))
  --> c : ip (fun x => g x - p x) f ^ 2 ≤ (∫ (x : Space), (g x - p x) ^ 2) * ∫ (x : Space), f x ^ 2
  rw [ip_sq, ip_sq, ip_bl hg t hf, ip_bl hg t (by fun_prop), ip_br hg t hg, ip_br hg t t, ip_c p g, a2, g1] at c
  --> c : (ip g f - ip p f) ^ 2 ≤ (1 - ∑ i ∈ range n, ip g (u i) * ip g (u i) - (∑ i ∈ range n, ip g (u i) * ip g (u i) - ip p p)) * ip f f
  have d := (sum_mul_sq_le_sq_mul_sq (range n) (fun i => ip g (u i)) fun i => ip (u i) f).trans (mul_le_of_le_one_left (by positivity) b)
  --> d : (∑ i ∈ range n, ip g (u i) * ip (u i) f) ^ 2 ≤ ∑ i ∈ range n, ip (u i) f ^ 2
  rw [← a3] at d; simp only [← sq] at c
  --> d : ip p f ^ 2 ≤ ∑ i ∈ range n, ip (u i) f ^ 2
  --> c : (ip g f - ip p f) ^ 2 ≤ (1 - ∑ x ∈ range n, ip g (u x) ^ 2 - (∑ x ∈ range n, ip g (u x) ^ 2 - ip p p)) * ip f f
  nlinarith [mul_le_mul_of_nonneg_right a1 (ip_0 f), sq_nonneg (0.3*(ip g f-ip p f)-ip p f), sq_nonneg (ip p f)]
end
lemma ae_r (c : Space) : ∀ᵐ x : Space, 0<‖x-c‖ := by
  filter_upwards [volume.ae_ne c] with x h; exact norm_pos_iff.2 (sub_ne_zero.2 h)
def ph (y : ℝ) (p : ℕ) (x : Space) : ℝ := ∑ t ∈ range (flen p), fc p t*ps (-0.0045) (-0.0045*y) (-0.0045*y*y) (fi p t) x
lemma atom (P : Pw.Facts) (H : Ta.Facts) {n} (hn : n<3) {f} (hf : Trial f) :
    -0.641*ip f f-329*∑ j ∈ range 55, ip (ph (cy n) (MO+(55*n+j))) f^2 ≤ form₁ (fun x => -6.6*gv kL2 (cy n) x) f f := by
  have pos (i) : 0<pA i+ -0.0045 := by linarith [pA_ge i]
  have t (B C i) : Trial (ps (-0.0045) B C i) := pr_tr (pos i) ..
  let u := fun j => ph (cy n) (MO+(55*n+j))
  have tu (j) : Trial (u j) := by unfold u ph; /-> ⊢ Trial fun x => ∑ t ∈ range (flen (MO + (55 * n + j))), fc (MO + (55 * n + j)) t * ps (-45e-4) (-45e-4 * cy n) (-45e-4 * cy n * cy n) (fi (MO + (55 * n + j)) t) x -/ fun_prop
  have S (i j) : aSt n i j = ip (u i) (u j) := by
    unfold u ph ip; rw [integral_sum_mul_sum _ _ _ _ (by intros; fun_prop)]; simp only [Sp_eq pos]; /-> ⊢ aSt n i j = ∑ x ∈ range (flen (MO + (55 * n + i))), ∑ x_1 ∈ range (flen (MO + (55 * n + j))), fc (MO + (55 * n + i)) x * Sp (fi (MO + (55 * n + i)) x) (fi (MO + (55 * n + j)) x_1) (-45e-4) (-45e-4 * cy n) (-45e-4 * cy n * cy n) * fc (MO + (55 * n + j)) x_1 -/ rfl
  have T (j) : aH n (MO+(55*n+j)) = form₁ (fun x => -6.6*gv kL2 (cy n) x) (u j) (u j) := by
    unfold u ph; rw [form₁_sum_sum (by fun_prop) _ _ _ _ (fun _ _ => t ..) (fun _ _ => t ..), aH]; scon a ha; scon b hb
    --> a : ℕ;  ha : a ∈ range (flen (MO + (55 * n + j)));  b : ℕ;  hb : b ∈ range (flen (MO + (55 * n + j)))
    --> ⊢ (long)
    rw [form₁_eq (by fun_prop) (t ..) (t ..), Tp_eq pos, ← Vp_eq pos]; simp only [mul_assoc, integral_const_mul]
  let d := fun q : ℕ × ℤ × ℕ => bohrLevel 6.6 5-bohrLevel 6.6 (q.2.2+q.1)
  let e := fun q x => hydrogenState 6.6 q (x-ce (cy n))
  have te (q) (hq : q ∈ hydrogenShells 5) : Trial (e q) := by
    have := trial_hydrogenState (Z := 6.6) (by norm_num) hq
    --> this : Trial (hydrogenState 6.6 q)
    exact this.comp (by fun_prop)
  have L {f} (hf : Trial f) : -0.605*ip f f-∑ q ∈ hydrogenShells 5, d q*ip (e q) f^2 ≤ form₁ (fun x => -6.6*gv kL2 (cy n) x) f f := by
    rw [← ip_sq, show (-0.605:ℝ) = bohrLevel 6.6 5 by norm_num [bohrLevel]]
    --> ⊢ (bohrLevel 6.6 5 * ∫ (x : Space), f x ^ 2) - … ≤ …
    refine (hf.le_form₁ (u := e) (v := fun x => -6.6/‖x-ce (cy n)‖) (by fun_prop) (fun q hq => by have := te q hq; generalize e q = z at this; fun_prop) fun g hg => hydrogen_shells (by norm_num) _ 5 hg).trans ?_
    --> ⊢ form₁ (fun x => -6.6 / ‖x - ce (cy n)‖) f f ≤ form₁ (fun x => -6.6 * gv kL2 (cy n) x) f f
    rw [form₁_self (by fun_prop) hf, form₁_self (by fun_prop) hf, add_le_add_iff_left]
    --> ⊢ ∫ (x : Space), -6.6 / ‖x - ce (cy n)‖ * f x ^ 2 ≤ ∫ (x : Space), -6.6 * gv kL2 (cy n) x * f x ^ 2
    refine integral_mono_ae (by fun_prop) (by fun_prop) ?_
    --> ⊢ (fun x => -6.6 / ‖x - ce (cy n)‖ * f x ^ 2) ≤ᵐ[volume] fun x => -6.6 * gv kL2 (cy n) x * f x ^ 2
    filter_upwards [ae_r (ce (cy n))] with x hx
    --> x : Space;  hx : 0 < ‖x - ce (cy n)‖
    --> ⊢ -6.6 / ‖x - ce (cy n)‖ * f x ^ 2 ≤ -6.6 * gv kL2 (cy n) x * f x ^ 2
    refine mul_le_mul_of_nonneg_right ?_ (sq_nonneg _)
    --> ⊢ -6.6 / ‖x - ce (cy n)‖ ≤ -6.6 * gv kL2 (cy n) x
    rw [gv_eq, div_eq_mul_one_div]; /-> ⊢ -6.6 * (1 / ‖x - ce (cy n)‖) ≤ -6.6 * gs kL2 ‖x - ce (cy n)‖ -/ linarith [(pw P hx).b]
  have D : ∑ q ∈ hydrogenShells 5, d q = 75.625 := by rw [sum_hydrogenShells]; /-> ⊢ ∑ l ∈ range 5, ∑ k ∈ range (2 * l + 1), ∑ j ∈ range (5 - l), d (l, ↑k - ↑l, j) = 75.625 -/ norm_num [d, bohrLevel, sum_range_succ]
  have d0 (q) (hq : q ∈ hydrogenShells 5) : 0≤ d q := by
    have := (mem_filter.1 hq).2.2; simp only [d]; generalize q.2.2+q.1 = k at this; /-> k : ℕ;  this : k < 5  ⊢ 0 ≤ bohrLevel 6.6 5 - bohrLevel 6.6 k -/ interval_cases k <;> norm_num [bohrLevel]
  have G := H.1 n hn; have R := H.2.1 n hn; simp only [S, T] at G R
  --> G : psd 55 fun i j => (if i = j then 1 else 0) - ip (u i) (u j)
  --> R : ∑ x ∈ range 55, (form₁ (fun x => -6.6 * gv kL2 (cy n) x) (u x) (u x) + 0.605 * ip (u x) (u x)) ≤ 275e-4 - 75.625
  have a : 75.625-0.0275 ≤ ∑ q ∈ hydrogenShells 5, d q*∑ j ∈ range 55, ip (e q) (u j)^2 := by
    have := sum_le_sum fun j (_ : j ∈ range 55) => L (tu j)
    --> this : ∑ i ∈ range 55, (-0.605 * ip (u i) (u i) - ∑ q ∈ hydrogenShells 5, d q * ip (e q) (u i) ^ 2) ≤ ∑ i ∈ range 55, form₁ (fun x => -6.6 * gv kL2 (cy n) x) (u i) (u i)
    simp only [mul_sum]; rw [sum_comm]; simp only [sum_add_distrib, sum_sub_distrib, ← mul_sum] at this R; /-> this : -0.605 * ∑ i ∈ range 55, ip (u i) (u i) - ∑ x ∈ range 55, ∑ q ∈ hydrogenShells 5, d q * ip (e q) (u x) ^ 2 ≤ …;  R : ∑ x ∈ range 55, … + 0.605 * ∑ i ∈ range 55, ip (u i) (u i) ≤ 275e-4 - 75.625  ⊢ 75.625 - 275e-4 ≤ ∑ y ∈ range 55, ∑ x ∈ hydrogenShells 5, d x * ip (e x) (u y) ^ 2 -/ linarith
  have b := sum_le_sum fun q hq => mul_le_mul_of_nonneg_left (near tu G hf (te q hq) (by
    --> q : ℕ × ℤ × ℕ;  hq : q ∈ hydrogenShells 5  ⊢ ip (e q) (e q) = 1
    simpa [ip, e] using (integral_sub_right_eq_self (fun x => hydrogenState 6.6 q x*hydrogenState 6.6 q x) (ce (cy n))).trans (hydrogenState_orthonormal (by norm_num) hq hq))) (d0 q hq)
  --> b : ∑ i ∈ hydrogenShells 5, d i * ip (e i) f ^ 2 ≤ ∑ i ∈ hydrogenShells 5, d i * (1.3 * (1 - ∑ i_1 ∈ range 55, ip (e i) (u i_1) ^ 2) * ip f f + 4.34 * ∑ i ∈ range 55, ip (u i) f ^ 2)
  have r (d s N X : ℝ) : d*(1.3*(1-s)*N+X) = d*(1.3*N+X)-d*s*(1.3*N) := by ring
  simp only [r, sum_sub_distrib, ← sum_mul, D] at b
  --> b : … ≤ 75.625 * (1.3 * ip f f + …) - (∑ i ∈ hydrogenShells 5, d i * ∑ i_1 ∈ range 55, ip (e i) (u i_1) ^ 2) * (1.3 * ip f f)
  have z : 0 ≤ ∑ j ∈ range 55, ip (u j) f^2 := by positivity
  change _-329*∑ j ∈ range 55, ip (u j) f^2 ≤ _
  --> ⊢ -0.641 * ip f f - 329 * ∑ j ∈ range 55, ip (u j) f ^ 2 ≤ form₁ (fun x => -6.6 * gv kL2 (cy n) x) f f
  linarith [L hf, mul_le_mul_of_nonneg_right a (ip_0 f), ip_0 f]
@[fun_prop] lemma ga_df (t y) : Differentiable ℝ (ga t y) := by unfold ga; simp only [dsq]; /-> ⊢ Differentiable ℝ fun x => rexp (-t * (x.ofLp 0 ^ 2 + (x.ofLp 1 - y) ^ 2 + x.ofLp 2 ^ 2)) -/ fun_prop
@[fun_prop] lemma ga1_t (y) : Tempered (ga 0.0045 y) := ga_t (by norm_num) y
@[fun_prop] lemma ga2_t (y) : Tempered (ga 0.009 y) := ga_t (by norm_num) y
lemma ga_sq (y x) : ga 0.009 y x = ga 0.0045 y x^2 := by simp only [ga, sq (exp _), ← exp_add]; congr 1; /-> ⊢ -9e-3 * ‖x - ce y‖ ^ 2 = -45e-4 * ‖x - ce y‖ ^ 2 + -45e-4 * ‖x - ce y‖ ^ 2 -/ ring
lemma pd_ga (t y k x) : pd (unit k) (ga t y) x = -2*t*(x k-ce y k)*ga t y x := by
  unfold ga; rw [pd_exp (by simp only [dsq]; fun_prop), pd_const_mul, pd_norm_sq]; /-> ⊢ rexp (-t * ‖x - ce y‖ ^ 2) * (-t * (2 * (x.ofLp k - (ce y).ofLp k))) = -2 * t * (x.ofLp k - (ce y).ofLp k) * rexp (-t * ‖x - ce y‖ ^ 2) -/ ring
lemma imsJ (y) {f : Space → ℝ} (hf : Trial f) (df : Differentiable ℝ f) :
    ∫ x, gradSq (fun x => ga 0.0045 y x*f x) x ≤ (∫ x, ga 0.009 y x*gradSq f x)+0.027*∫ x, ga 0.009 y x*f x^2 := by
  have t (k : Fin 3) : Trial fun x : Space => (x k-ce y k)*(ga 0.009 y x*(f x*f x)) := by fun_prop
  have t2 : Trial fun x => ga 0.0045 y x*f x := by fun_prop
  have k {g : Space → ℝ} {F : Fin 3 → Space → ℝ} (hg : Trial g) (hF : ∀ k, Trial (F k)) (h : ∀ x, gradSq g x+0.009*∑ k, pd (unit k) (F k) x ≤ ga 0.009 y x*gradSq f x+0.027*(ga 0.009 y x*f x^2)) : ∫ x, gradSq g x ≤ (∫ x, ga 0.009 y x*gradSq f x)+0.027*∫ x, ga 0.009 y x*f x^2 := by
    have := integral_mono (μ := volume) (by fun_prop) (by fun_prop) h
    --> this : ∫ (x : Space), gradSq g x + 9e-3 * ∑ k, pd (unit k) (F k) x ≤ ∫ (x : Space), ga 9e-3 y x * gradSq f x + 27e-3 * (ga 9e-3 y x * f x ^ 2)
    ilin at this; /-> this : (∫ (a : Space), gradSq g a) + 9e-3 * ∑ i, ∫ (a : Space), pd (unit i) (F i) a ≤ (∫ (a : Space), ga 9e-3 y a * gradSq f a) + 27e-3 * ∫ (a : Space), ga 9e-3 y a * f a ^ 2 -/ simpa only [integral_pd (hF _), sum_const_zero, mul_zero, add_zero] using this
  refine k t2 t fun x => ?_
  --> x : Space
  --> ⊢ … + 9e-3 * ∑ k, pd (unit k) (fun x => (x.ofLp k - (ce y).ofLp k) * (ga 9e-3 y x * (f x * f x))) x ≤ ga 9e-3 y x * gradSq f x + 27e-3 * (ga 9e-3 y x * f x ^ 2)
  simp (disch := fun_prop) only [gradSq, pd_mul, pd_sub, pd_const, pd_coord, pd_ga, if_true]
  --> ⊢ ∑ x_1, (-2 * 45e-4 * (x.ofLp x_1 - (ce y).ofLp x_1) * ga 45e-4 y x * f x + ga 45e-4 y x * pd (unit x_1) f x) ^ 2 + 9e-3 * ∑ x_1, ((1 - 0) * (ga 9e-3 y x * (f x * f x)) + (x.ofLp x_1 - (ce y).ofLp x_1) * (-2 * 9e-3 * (x.ofLp x_1 - (ce y).ofLp x_1) * ga 9e-3 y x * (f x * f x) + ga 9e-3 y x * (pd (unit x_1) f x * f x + f x * pd (unit x_1) f x))) ≤ ga 9e-3 y x * ∑ k, pd (unit k) f x ^ 2 + 27e-3 * (ga 9e-3 y x * f x ^ 2)
  simp only [ga_sq, Fin.sum_univ_three]
  have s (k) := sq_nonneg ((x k-ce y k)*ga 0.0045 y x*f x)
  --> s : ∀ (k : Fin 3), 0 ≤ ((x.ofLp k - (ce y).ofLp k) * ga 45e-4 y x * f x) ^ 2  ⊢ (long)
  linarith [s 0, s 1, s 2]
def td (y : ℝ) (f : Space → ℝ) (x : Space) : ℝ := 0.47*(ga 0.009 y x*gradSq f x)+(0.056-6/0.999919*gv kU y x)*f x^2
lemma tail1 (P : Pw.Facts) (H : Ta.Facts) {n} (hn : n<3) {f} (hf : Trial f) (df : Differentiable ℝ f) :
    0 ≤ (∫ x, td (cy n) f x)+315*∑ j ∈ range 55, ip (fo (MO+(55*n+j))) f^2 := by
  have t : Trial fun x => ga 0.0045 (cy n) x*f x := by fun_prop
  have a := atom P H hn t
  --> a : (-0.641 * ip (fun x => ga 45e-4 (cy n) x * f x) fun x => ga 45e-4 (cy n) x * f x) - 329 * ∑ j ∈ range 55, (ip (ph (cy n) (MO + (55 * n + j))) fun x => ga 45e-4 (cy n) x * f x) ^ 2 ≤ form₁ (fun x => -6.6 * gv kL2 (cy n) x) (fun x => ga 45e-4 (cy n) x * f x) fun x => ga 45e-4 (cy n) x * f x
  generalize cy n = y at *
  --> y : ℝ;  t : Trial fun x => ga 45e-4 y x * f x
  --> a : (-0.641 * ip (fun x => ga 45e-4 y x * f x) fun x => ga 45e-4 y x * f x) - 329 * ∑ j ∈ range 55, (ip (ph y (MO + (55 * n + j))) fun x => ga 45e-4 y x * f x) ^ 2 ≤ form₁ (fun x => -6.6 * gv kL2 y x) (fun x => ga 45e-4 y x * f x) fun x => ga 45e-4 y x * f x
  --> ⊢ 0 ≤ (∫ (x : Space), td y f x) + 315 * ∑ j ∈ range 55, ip (fo (MO + (55 * n + j))) f ^ 2
  have e (p) : ip (ph y p) (fun x => ga 0.0045 y x*f x) = ip (fo p) f := by
    icon x; simp only [← mul_assoc]; congr 1; rw [ph, sum_mul, fo, sf]; scon t ht
    --> x : Space;  t : ℕ;  ht : t ∈ range (flen p)
    --> ⊢ fc p t * ps (-45e-4) (-45e-4 * y) (-45e-4 * y * y) (fi p t) x * ga 45e-4 y x = fc p t * pm (fi p t) x
    rw [mul_assoc (fc p t), mul_comm (ps ..), ps, ga_pr, pm]; /-> ⊢ fc p t * pr (pa (fi p t)) (pb (fi p t)) (pc (fi p t)) (pA (fi p t) + -45e-4 + 45e-4) (pB (fi p t) + -45e-4 * y + 45e-4 * y) (pC (fi p t) + -45e-4 * y * y + 45e-4 * y * y) x = fc p t * pr (pa (fi p t)) (pb (fi p t)) (pc (fi p t)) (pA (fi p t)) (pB (fi p t)) (pC (fi p t)) x -/ congr 2 <;> ring
  rw [form₁_self (by fun_prop) t, ← ip_sq] at a; simp only [e, mul_pow, ← ga_sq] at a
  --> a : (-0.641 * ∫ (x : Space), ga 9e-3 y x * f x ^ 2) - 329 * ∑ x ∈ range 55, ip (fo (MO + (55 * n + x))) f ^ 2 ≤ (∫ (x : Space), gradSq (fun x => ga 45e-4 y x * f x) x) / 2 + ∫ (x : Space), -6.6 * gv kL2 y x * (ga 9e-3 y x * f x ^ 2)
  have b : ∫ x, 0.94*(-6.6*gv kL2 y x*(ga 0.009 y x*f x^2)+0.6545*(ga 0.009 y x*f x^2)) ≤ ∫ x, (0.056-6/0.999919*gv kU y x)*f x^2 := by
    refine integral_mono_ae (by fun_prop) (by fun_prop) ?_
    --> ⊢ (fun x => …) ≤ᵐ[volume] fun x => …
    filter_upwards [ae_r (ce y)] with x hx
    --> x : Space;  hx : 0 < ‖x - ce y‖
    --> ⊢ 0.94 * (-6.6 * gv kL2 y x * (ga 9e-3 y x * f x ^ 2) + 0.6545 * (ga 9e-3 y x * f x ^ 2)) ≤ (56e-3 - 6 / 0.999919 * gv kU y x) * f x ^ 2
    simp only [gv_eq, ga]; /-> ⊢ 0.94 * (-6.6 * gs kL2 ‖x - ce y‖ * (rexp (-9e-3 * ‖x - ce y‖ ^ 2) * f x ^ 2) + 0.6545 * (rexp (-9e-3 * ‖x - ce y‖ ^ 2) * f x ^ 2)) ≤ (56e-3 - 6 / 0.999919 * gs kU ‖x - ce y‖) * f x ^ 2 -/ linarith [mul_le_mul_of_nonneg_right (pw P hx).d (sq_nonneg (f x))]
  have z : 0 ≤ ∑ j ∈ range 55, ip (fo (MO+(55*n+j))) f^2 := by positivity
  unfold td; ilin at b ⊢; /-> b : 0.94 * ((∫ (a : Space), -6.6 * gv kL2 y a * (ga 9e-3 y a * f a ^ 2)) + 0.6545 * ∫ (a : Space), ga 9e-3 y a * f a ^ 2) ≤ …  ⊢ 0 ≤ ((0.47 * ∫ (a : Space), ga 9e-3 y a * gradSq f a) + ∫ (a : Space), (56e-3 - 6 / 0.999919 * gv kU y a) * f a ^ 2) + … -/ linarith [imsJ y hf df]
def TD (f : Space → ℝ) (x : Space) : ℝ := 4/6*td 0 f x+1/6*td 2.507 f x+1/6*td (-2.507) f x
lemma tail (P : Pw.Facts) (H : Ta.Facts) {f} (hf : Trial f) (df : Differentiable ℝ f) :
    0 ≤ (∫ x, TD f x)+210*∑ j ∈ range 165, ip (fo (MO+j)) f^2 := by
  have i (y) : Integrable (td y f) := by unfold td; /-> ⊢ Integrable (fun x => 0.47 * (ga 9e-3 y x * gradSq f x) + (56e-3 - 6 / 0.999919 * gv kU y x) * f x ^ 2) volume -/ fun_prop
  have a := tail1 P H (n := 0) (by simp) hf df
  --> a : 0 ≤ (∫ (x : Space), td (cy 0) f x) + 315 * ∑ j ∈ range 55, ip (fo (MO + (55 * 0 + j))) f ^ 2
  have b := tail1 P H (n := 1) (by simp) hf df
  --> b : 0 ≤ (∫ (x : Space), td (cy 1) f x) + 315 * ∑ j ∈ range 55, ip (fo (MO + (55 * 1 + j))) f ^ 2
  have c := tail1 P H (n := 2) (by simp) hf df
  --> c : 0 ≤ (∫ (x : Space), td (cy 2) f x) + 315 * ∑ j ∈ range 55, ip (fo (MO + (55 * 2 + j))) f ^ 2
  have z (n) : 0 ≤ ∑ j ∈ range 55, ip (fo (MO+(n+j))) f^2 := by positivity
  rw [show 165=55+55+55 from rfl, sum_range_add, sum_range_add]
  --> ⊢ 0 ≤ (∫ (x : Space), TD f x) + 210 * (∑ x ∈ range 55, ip (fo (MO + x)) f ^ 2 + ∑ x ∈ range 55, ip (fo (MO + (55 + x))) f ^ 2 + ∑ x ∈ range 55, ip (fo (MO + (55 + 55 + x))) f ^ 2)
  simp [cy] at a b c; unfold TD; ilin; /-> a : 0 ≤ (∫ (x : Space), td 0 f x) + 315 * ∑ x ∈ range 55, ip (fo (MO + x)) f ^ 2;  b : 0 ≤ (∫ (x : Space), td 2.507 f x) + 315 * ∑ x ∈ range 55, ip (fo (MO + (55 + x))) f ^ 2;  c : 0 ≤ (∫ (x : Space), td (-2.507) f x) + 315 * ∑ x ∈ range 55, ip (fo (MO + (110 + x))) f ^ 2  ⊢ 0 ≤ (((4 / 6 * ∫ (a : Space), td 0 f a) + 1 / 6 * ∫ (a : Space), td 2.507 f a) + 1 / 6 * ∫ (a : Space), td (-2.507) f a) + … -/ linarith [z 55, z 110]
lemma ga_b (y x) : 0<ga 0.009 y x ∧ ga 0.009 y x ≤ 1 := ⟨exp_pos _, exp_le_one_iff.2 (by linarith [sq_nonneg ‖x-ce y‖])⟩
lemma ga_rho {y : ℝ} (h : y^2 ≤ 6.3) (x) : ga 0.009 y x*(x 0^2+x 1^2) ≤ 82 := by
  have a := (mul_exp_neg_le_exp_neg_one (0.009*‖x-ce y‖^2)).trans exp_neg_one_lt_d9.le
  --> a : 9e-3 * ‖x - ce y‖ ^ 2 * rexp (-(9e-3 * ‖x - ce y‖ ^ 2)) ≤ 0.3678794412
  rw [← neg_mul] at a; change _*ga 0.009 y x ≤ _ at a
  --> a : 9e-3 * ‖x - ce y‖ ^ 2 * ga 9e-3 y x ≤ 0.3678794412
  have b : x 0^2+x 1^2 ≤ 1.3*‖x-ce y‖^2+28 := by rw [dsq]; /-> ⊢ x.ofLp 0 ^ 2 + x.ofLp 1 ^ 2 ≤ 1.3 * (x.ofLp 0 ^ 2 + (x.ofLp 1 - y) ^ 2 + x.ofLp 2 ^ 2) + 28 -/ nlinarith [sq_nonneg (0.3*(x 1-y)-y), sq_nonneg (x 0), sq_nonneg (x 2)]
  linarith [mul_le_mul_of_nonneg_left b (ga_b y x).1.le, (ga_b y x).2]
def Dv (f : Space → ℝ) (x : Space) : ℝ := (x 0*pd (unit 1) f x-x 1*pd (unit 0) f x)/2
def mk (B : ℝ) (u v : Space → ℝ) (x : Space) : ℝ := gradSq u x/2+gradSq v x/2+B*(u x*Dv v x-v x*Dv u x)+B^2/8*((x 0^2+x 1^2)*(u x^2+v x^2))
lemma mk_ge {y B : ℝ} (h : y^2 ≤ 6.3) (hB : B^2 ≤ 0.0068^2) (u v x) : 0.47*(ga 0.009 y x*gradSq u x)+0.47*(ga 0.009 y x*gradSq v x) ≤ mk B u v x+0.008*(u x^2+v x^2) := by
  obtain ⟨g0,g1⟩ := ga_b y x; have r := ga_rho h x
  --> g0 : 0 < ga 9e-3 y x;  g1 : ga 9e-3 y x ≤ 1;  r : ga 9e-3 y x * (x.ofLp 0 ^ 2 + x.ofLp 1 ^ 2) ≤ 82
  generalize ga 0.009 y x = g at *
  --> g : ℝ;  g0 : 0 < g;  g1 : g ≤ 1;  r : g * (x.ofLp 0 ^ 2 + x.ofLp 1 ^ 2) ≤ 82
  --> ⊢ 0.47 * (g * gradSq u x) + 0.47 * (g * gradSq v x) ≤ mk B u v x + 8e-3 * (u x ^ 2 + v x ^ 2)
  have k (a e : ℝ) : 0.94*g*a^2 ≤ (a+e)^2+16*g*e^2 := by
    linarith [mul_nonneg (sub_nonneg.2 g1) (sq_nonneg (a+e)), mul_nonneg g0.le (sq_nonneg (0.06*a+e)), mul_nonneg g0.le (sq_nonneg e)]
  have := mul_le_mul_of_nonneg_right (mul_le_mul hB r (by positivity) (by positivity)) (show 0≤ u x^2+v x^2 by positivity)
  --> this : B ^ 2 * (g * (x.ofLp 0 ^ 2 + x.ofLp 1 ^ 2)) * (u x ^ 2 + v x ^ 2) ≤ 68e-4 ^ 2 * 82 * (u x ^ 2 + v x ^ 2)
  simp only [mk, gradSq, Dv, Fin.sum_univ_three]
  linarith [k (pd (unit 0) u x) (B*x 1/2*v x), k (pd (unit 1) u x) (-B*x 0/2*v x), k (pd (unit 2) u x) 0, k (pd (unit 0) v x) (-B*x 1/2*u x), k (pd (unit 1) v x) (B*x 0/2*u x), k (pd (unit 2) v x) 0, sq_nonneg (u x), sq_nonneg (v x)]
lemma as_ge (P : Pw.Facts) (y b : ℝ) (u v) {x} (h : 0<‖x-ce y‖) : 0.47*(ga 0.009 y x*gradSq u x)+0.47*(ga 0.009 y x*gradSq v x) ≤
    gradSq u x/2+gradSq v x/2+b*u x*(x 0*pd (unit 1) v x-(x 1-y)*pd (unit 0) v x)+b^2/2*(76.7+‖x-ce y‖^2)*u x^2 := by
  obtain ⟨g0,g1⟩ := ga_b y x
  --> g0 : 0 < ga 9e-3 y x;  g1 : ga 9e-3 y x ≤ 1
  have r : _ ≤ _*(1-0.94*ga 0.009 y x) := (pw P h).h
  --> r : ‖x - ce y‖ ^ 2 ≤ (76.7 + ‖x - ce y‖ ^ 2) * (1 - 0.94 * ga 9e-3 y x)
  generalize ga 0.009 y x = g at *
  --> g : ℝ;  g0 : 0 < g;  g1 : g ≤ 1;  r : ‖x - ce y‖ ^ 2 ≤ (76.7 + ‖x - ce y‖ ^ 2) * (1 - 0.94 * g)
  --> ⊢ 0.47 * (g * gradSq u x) + 0.47 * (g * gradSq v x) ≤ …
  have t : 0<1-0.94*g := by linarith
  have a : 0 ≤ (1-0.94*g)*gradSq u x := by unfold gradSq; /-> ⊢ 0 ≤ (1 - 0.94 * g) * ∑ k, pd (unit k) u x ^ 2 -/ positivity
  have c : 0 ≤ (1-0.94*g)*gradSq v x/2+b*u x*(x 0*pd (unit 1) v x-(x 1-y)*pd (unit 0) v x)+b^2/2*(76.7+‖x-ce y‖^2)*u x^2 := by
    generalize 1-0.94*g = θ at *
    --> θ : ℝ;  r : ‖x - ce y‖ ^ 2 ≤ (76.7 + ‖x - ce y‖ ^ 2) * θ;  t : 0 < θ;  a : 0 ≤ θ * gradSq u x
    --> ⊢ 0 ≤ θ * gradSq v x / 2 + … + …
    refine nonneg_of_mul_nonneg_right ?_ t
    --> ⊢ 0 ≤ θ * (θ * gradSq v x / 2 + b * u x * (x.ofLp 0 * pd (unit 1) v x - (x.ofLp 1 - y) * pd (unit 0) v x) + b ^ 2 / 2 * (76.7 + ‖x - ce y‖ ^ 2) * u x ^ 2)
    simp only [gradSq, Fin.sum_univ_three, dsq] at r ⊢
    --> r : x.ofLp 0 ^ 2 + (x.ofLp 1 - y) ^ 2 + x.ofLp 2 ^ 2 ≤ (76.7 + (x.ofLp 0 ^ 2 + (x.ofLp 1 - y) ^ 2 + x.ofLp 2 ^ 2)) * θ
    --> ⊢ 0 ≤ θ * (θ * (pd (unit 0) v x ^ 2 + pd (unit 1) v x ^ 2 + pd (unit 2) v x ^ 2) / 2 + … + b ^ 2 / 2 * (76.7 + (x.ofLp 0 ^ 2 + (x.ofLp 1 - y) ^ 2 + x.ofLp 2 ^ 2)) * u x ^ 2)
    linarith [mul_le_mul_of_nonneg_right r (sq_nonneg (b*u x)), sq_nonneg (θ*pd (unit 1) v x+b*u x*x 0), sq_nonneg (θ*pd (unit 0) v x-b*u x*(x 1-y)), sq_nonneg (θ*pd (unit 2) v x), sq_nonneg (b*u x*x 2)]
  linarith
@[fun_prop] lemma Dv_r {f} (h : Trial f) : Rapid (Dv f) := by unfold Dv; /-> ⊢ Rapid fun x => (x.ofLp 0 * pd (unit 1) f x - x.ofLp 1 * pd (unit 0) f x) / 2 -/ fun_prop
lemma Dv_anti {u v : Space → ℝ} (hu : Trial u) (hv : Trial v) (du : Differentiable ℝ u) : ip u (Dv v) = -ip v (Dv u) := by
  have k (i j : Fin 3) (h : i≠j) : ∫ x, x i*u x*pd (unit j) v x = -∫ x, x i*pd (unit j) u x*v x := by
    rw [by_parts (by fun_prop) hv]; /-> ⊢ -∫ (x : Space), pd (unit j) (fun x => x.ofLp i * u x) x * v x = … -/ simp (disch := fun_prop) only [pd_mul, pd_coord, h, if_false, zero_mul, zero_add]
  have a (x) : u x*Dv v x = (x 0*u x*pd (unit 1) v x-x 1*u x*pd (unit 0) v x)/2 := by unfold Dv; /-> ⊢ u x * ((x.ofLp 0 * pd (unit 1) v x - x.ofLp 1 * pd (unit 0) v x) / 2) = … -/ ring
  have b (x) : v x*Dv u x = (x 0*pd (unit 1) u x*v x-x 1*pd (unit 0) u x*v x)/2 := by unfold Dv; /-> ⊢ v x * ((x.ofLp 0 * pd (unit 1) u x - x.ofLp 1 * pd (unit 0) u x) / 2) = … -/ ring
  simp only [ip, a, b]; ilin; rw [k 0 1 (by decide), k 1 0 (by decide)]; /-> ⊢ ((-∫ (x : Space), x.ofLp 0 * pd (unit 1) u x * v x) - -∫ (x : Space), x.ofLp 1 * pd (unit 0) u x * v x) / 2 = -(((∫ (a : Space), a.ofLp 0 * pd (unit 1) u a * v a) - ∫ (a : Space), a.ofLp 1 * pd (unit 0) u a * v a) / 2) -/ ring
end BH
end
end

-- Module Ba
def Ba.Facts : Prop :=
  (∀ «b» : ℕ, «b» < (8 : ℕ) → (∀ «a» : ℕ, «a» < (Numerics.«nb» «b») → (∀ «k» : ℕ, «k» < (3 : ℕ) → (((((Numerics.«obit» (Numerics.«bP» «b» «a») «k») + (Numerics.«obit» (Numerics.«bQ» «b» «a») «k»)) % (2 : ℕ)) = ((«b» / ((2 : ℕ) ^ «k»)) % (2 : ℕ))) ∧ (((Numerics.«bP» «b» «a») < … (the rest restates the numerics in Lean)
section
noncomputable section
namespace BH
open QM Numerics Finset Real
def sg (k j : Fin 3) : ℝ := if j=k then -1 else 1
def fl (k : Fin 3) : Space ≃ₗᵢ[ℝ] Space := LinearIsometryEquiv.piLpCongrRight 2 fun j => if j=k then .neg ℝ else .refl ℝ ℝ
lemma fl_a (k x j) : fl k x j = sg k j*x j := by by_cases h : j=k <;> simp [fl, sg, h]
lemma int_iso (e : Space ≃ₗᵢ[ℝ] Space) (f : Space → ℝ) : ∫ x, f (e x) = ∫ x, f x := e.measurePreserving.integral_comp e.toHomeomorph.measurableEmbedding f
lemma fo_fl (H : Ba.Facts) {p} (hp : p<MO) (k : Fin 3) (x) : fo p (fl k x) = (-1)^obit p k*fo p x := by
  have h := fun t (ht : t ∈ range (flen p)) => H.2.1 k k.2 p hp t (mem_range.1 ht)
  simp only [fo, sf, mul_sum]
  --> ⊢ ∑ t ∈ range (flen p), fc p t * pm (fi p t) ((fl k) x) = ∑ i ∈ range (flen p), (-1) ^ obit p ↑k * (fc p i * pm (fi p i) x)
  refine sum_nbij' (fm k p) (fm k p) (fun t ht => mem_range.2 (h t ht).1) (fun t ht => mem_range.2 (h t ht).1) (fun t ht => (h t ht).2.1) (fun t ht => (h t ht).2.1) fun t ht => ?_
  --> t : ℕ;  ht : t ∈ range (flen p)
  --> ⊢ fc p t * pm (fi p t) ((fl k) x) = (-1) ^ obit p ↑k * (fc p (fm (↑k) p t) * pm (fi p (fm (↑k) p t)) x)
  obtain ⟨-,-,a,b,c,A,C,B,e⟩ := h t ht
  --> a : pa (fi p (fm (↑k) p t)) = pa (fi p t);  b : pb (fi p (fm (↑k) p t)) = pb (fi p t)
  --> c : pc (fi p (fm (↑k) p t)) = pc (fi p t);  A : pA (fi p (fm (↑k) p t)) = pA (fi p t)
  --> C : pC (fi p (fm (↑k) p t)) = pC (fi p t)
  --> B : pB (fi p (fm (↑k) p t)) = (if ↑k = 1 then -1 else 1) * pB (fi p t)
  --> e : (-1) ^ obit p ↑k * fc p (fm (↑k) p t) = fc p t * (-1) ^ if ↑k = 0 then pa (fi p t) else if ↑k = 1 then pb (fi p t) else pc (fi p t)
  rw [← mul_assoc, e]; simp only [pm, a, b, c, A, B, C, pr_eq, ex, LinearIsometryEquiv.norm_map, fl_a, mul_pow]
  fin_cases k <;> simp [sg] <;> ring
def pf (b a : ℕ) (y : Config 2) : ℝ := fo (bP b a) (y 0)*fo (bQ b a) (y 1)
lemma pair_t {f g : Space → ℝ} (a : Trial f) (b : Trial g) : Trial fun y : Config 2 => f (y 0)*g (y 1) := by fun_prop
@[fun_prop] lemma pf_t (b a) : Trial (pf b a) := pair_t (fo_tr _) (fo_tr _)
def F2 (y : Config 2) : ℝ := eK (y 0-y 1)
@[fun_prop] lemma F2_t : Tempered F2 := by unfold F2; /-> ⊢ Tempered fun y => eK (y 0 - y 1) -/ fun_prop
def fb (f g : Config 2 → ℝ) : ℝ := ∫ y, F2 y*(f y*g y)
lemma fb_ss {u v : ℕ → Config 2 → ℝ} (a : ∀ i, Trial (u i)) (b : ∀ i, Trial (v i)) (s t : Finset ℕ) (c d : ℕ → ℝ) : fb (fun y => ∑ i ∈ s, c i*u i y) (fun y => ∑ i ∈ t, d i*v i y) = ∑ i ∈ s, c i*∑ j ∈ t, d j*fb (u i) (v j) := by
  have e (y) : F2 y*((∑ i ∈ s, c i*u i y)*∑ i ∈ t, d i*v i y) = ∑ i ∈ s, c i*∑ j ∈ t, d j*(F2 y*(u i y*v j y)) := by
    rw [sum_mul_sum]; simp only [mul_sum]; scon i hi; scon j hj; /-> i : ℕ;  hi : i ∈ s;  j : ℕ;  hj : j ∈ t  ⊢ F2 y * (c i * u i y * (d j * v j y)) = c i * (d j * (F2 y * (u i y * v j y))) -/ ring
  simp only [fb, e]; /-> ⊢ ∫ (y : Config 2), ∑ i ∈ s, c i * ∑ j ∈ t, d j * (F2 y * (u i y * v j y)) = ∑ i ∈ s, c i * ∑ j ∈ t, d j * ∫ (y : Config 2), F2 y * (u i y * v j y) -/ ilin
lemma fb_pf (b a d c) : fb (pf b a) (pf d c) = inter eK (fun x => fo (bP b a) x*fo (bP d c) x) (fun x => fo (bQ b a) x*fo (bQ d c) x) := by
  rw [inter, ← integral_prod _ (inter_p eK_t (ρ := fun x => fo _ x*fo _ x) (σ := fun x => fo _ x*fo _ x) (by fun_prop) (by fun_prop))]
  --> ⊢ fb (pf b a) (pf d c) = ∫ (z : Space × Space), fo (bP b a) z.1 * fo (bP d c) z.1 * (fo (bQ b a) z.2 * fo (bQ d c) z.2) * eK (z.1 - z.2) ∂volume.prod volume
  refine .trans ?_ ((volume_preserving_finTwoArrow Space).integral_comp' _)
  --> ⊢ fb (pf b a) (pf d c) = ∫ (x : Fin 2 → Space), fo (bP b a) (MeasurableEquiv.finTwoArrow x).1 * fo (bP d c) (MeasurableEquiv.finTwoArrow x).1 * (fo (bQ b a) (MeasurableEquiv.finTwoArrow x).2 * fo (bQ d c) (MeasurableEquiv.finTwoArrow x).2) * eK ((MeasurableEquiv.finTwoArrow x).1 - (MeasurableEquiv.finTwoArrow x).2)
  icon y; simp [F2, pf]; /-> y : Config 2  ⊢ eK (y 0 - y 1) * (fo (bP b a) (y 0) * fo (bQ b a) (y 1) * (fo (bP d c) (y 0) * fo (bQ d c) (y 1))) = fo (bP b a) (y 0) * fo (bP d c) (y 0) * (fo (bQ b a) (y 1) * fo (bQ d c) (y 1)) * eK (y 0 - y 1) -/ ring
lemma fb_0 (H : Ba.Facts) {b a d c} (hb : b<8) (hd : d<8) (n : b≠d) (ha : a<nb b) (hc : c<nb d) : fb (pf b a) (pf d c) = 0 := by
  obtain ⟨k,hk⟩ := (by decide : ∀ b<8, ∀ d<8, b≠d → ∃ k : Fin 3, b/2^k.1%2 ≠ d/2^k.1%2) b hb d hd n
  --> k : Fin 3;  hk : b / 2 ^ ↑k % 2 ≠ d / 2 ^ ↑k % 2
  obtain ⟨a1,a2,a3⟩ := H.1 b hb a ha k k.2; obtain ⟨b1,b2,b3⟩ := H.1 d hd c hc k k.2
  --> a1 : (obit (bP b a) ↑k + obit (bQ b a) ↑k) % 2 = b / 2 ^ ↑k % 2;  a2 : bP b a < MO;  a3 : bQ b a < MO
  --> b1 : (obit (bP d c) ↑k + obit (bQ d c) ↑k) % 2 = d / 2 ^ ↑k % 2;  b2 : bP d c < MO;  b3 : bQ d c < MO
  have s : (-1:ℝ)^(obit (bP b a) k+obit (bQ b a) k+(obit (bP d c) k+obit (bQ d c) k)) = -1 := Odd.neg_one_pow (Nat.odd_iff.2 (by omega))
  suffices fb (pf b a) (pf d c) = -1*fb (pf b a) (pf d c) by linarith
  rw [fb_pf, inter, ← integral_const_mul, ← int_iso (fl k)]; icon x; beta_reduce; rw [← integral_const_mul, ← int_iso (fl k), ← s]; icon y
  --> x y : Space
  --> ⊢ (fun x_1 => fo (bP b a) ((fl k) x) * fo (bP d c) ((fl k) x) * (fo (bQ b a) ((fl k) x_1) * fo (bQ d c) ((fl k) x_1)) * eK ((fl k) x - (fl k) x_1)) y = (fun a_1 => (-1) ^ (obit (bP b a) ↑k + obit (bQ b a) ↑k + (obit (bP d c) ↑k + obit (bQ d c) ↑k)) * (fo (bP b a) x * fo (bP d c) x * (fo (bQ b a) a_1 * fo (bQ d c) a_1) * eK (x - a_1))) y
  simp only [fo_fl H, a2, a3, b2, b3, eK, gk, ga, ce0, sub_zero, ← map_sub, LinearIsometryEquiv.norm_map]; /-> ⊢ (-1) ^ obit (bP b a) ↑k * fo (bP b a) x * ((-1) ^ obit (bP d c) ↑k * fo (bP d c) x) * ((-1) ^ obit (bQ b a) ↑k * fo (bQ b a) y * ((-1) ^ obit (bQ d c) ↑k * fo (bQ d c) y)) * ∑ x_1 ∈ range 23, fcd x_1 * rexp (-ft x_1 * ‖x - y‖ ^ 2) = … * (fo (bP b a) x * fo (bP d c) x * (fo (bQ b a) y * fo (bQ d c) y) * ∑ x_1 ∈ range 23, fcd x_1 * rexp (-ft x_1 * ‖x - y‖ ^ 2)) -/ ring
def gf (b k : ℕ) (y : Config 2) : ℝ := ∑ a ∈ range (nb b), Yv b k a*pf b a y
@[fun_prop] lemma gf_t (b k) : Trial (gf b k) := by unfold gf; /-> ⊢ Trial fun y => ∑ a ∈ range (nb b), Yv b k a * pf b a y -/ fun_prop
lemma ysum (H : Ba.Facts) {b k} (hb : b<8) (hk : k<yr b) (F : ℕ → ℝ) : ∑ t ∈ range (ynn b k), Yv b k (yl (yg b k) t)*F (yl (yg b k) t) = ∑ a ∈ range (nb b), Yv b k a*F a := by
  obtain ⟨x,y⟩ := H.2.2.2.1 b hb k hk
  --> x : ∀ t < ynn b k, yl (yg b k) t < nb b ∧ yi (yg b k) (yl (yg b k) t) = t
  --> y : ∀ a < nb b, Yv b k a = 0 ∨ yi (yg b k) a < ynn b k ∧ yl (yg b k) (yi (yg b k) a) = a
  refine sum_of_injOn (yl (yg b k)) (fun s hs t ht e => ?_) (fun t ht => mem_range.2 (x t (mem_range.1 ht)).1) (fun a ha n => ?_) fun _ _ => rfl
  --> s : ℕ;  hs : s ∈ ↑(range (ynn b k));  t : ℕ;  ht : t ∈ ↑(range (ynn b k))
  --> e : yl (yg b k) s = yl (yg b k) t  ⊢ s = t
  · rw [← (x s (mem_range.1 hs)).2, e, (x t (mem_range.1 ht)).2]
  --> a : ℕ;  ha : a ∈ range (nb b);  n : a ∉ yl (yg b k) '' ↑(range (ynn b k))  ⊢ Yv b k a * F a = 0
  · rw [(y a (mem_range.1 ha)).resolve_right fun h => n ⟨_, mem_range.2 h.1, h.2⟩, zero_mul]
def Wp (x y : Space) : ℝ := 1/‖x-y‖-gv kw 0 (x-y)+0.00003
lemma baz (P : Pw.Facts) (E : Er.Facts) (H : Ba.Facts) {u : Config 2 → ℝ} (hu : Test u) : ∑ b ∈ range 8, ∑ k ∈ range (yr b), (∫ y, gf b k y*u y)^2 ≤ ∫ y, Wp (y 0) (y 1)*u y^2 := by
  obtain ⟨z,hz⟩ : ∃ z : ℕ → ℕ → ℝ, ∀ b k, ∫ y, gf b k y*u y = z b k := ⟨_, fun _ _ => rfl⟩
  let g := fun y => ∑ b ∈ range 8, 1*∑ k ∈ range (yr b), z b k*gf b k y
  have tg : Trial g := by unfold g; /-> ⊢ Trial fun y => ∑ b ∈ range 8, 1 * ∑ k ∈ range (yr b), z b k * gf b k y -/ fun_prop
  have a : ∫ y, g y*u y = ∑ b ∈ range 8, ∑ k ∈ range (yr b), z b k^2 := by
    simp only [g, one_mul, sum_mul, mul_assoc]; ilin; /-> ⊢ ∑ x ∈ range 8, ∑ x_1 ∈ range (yr x), z x x_1 * ∫ (a : Config 2), gf x x_1 a * u a = … -/ simp only [hz, sq]
  have e (b k d l) := fb_ss (pf_t b) (pf_t d) (range (nb b)) (range (nb d)) (Yv b k) (Yv d l)
  --> e : ∀ (b k d l : ℕ), (fb (fun y => ∑ i ∈ range (nb b), Yv b k i * pf b i y) fun y => ∑ i ∈ range (nb d), Yv d l i * pf d i y) = ∑ i ∈ range (nb b), Yv b k i * ∑ j ∈ range (nb d), Yv d l j * fb (pf b i) (pf d j)
  have c : fb g g ≤ ∑ b ∈ range 8, ∑ k ∈ range (yr b), z b k^2 := by
    unfold g; rw [fb_ss (by intro; fun_prop) (by intro; fun_prop)]; simp only [one_mul, fb_ss (gf_t _) (gf_t _)]
    --> ⊢ ∑ x ∈ range 8, ∑ x_1 ∈ range 8, ∑ i ∈ range (yr x), z x i * ∑ j ∈ range (yr x_1), z x_1 j * fb (gf x i) (gf x_1 j) ≤ …
    refine sum_le_sum fun b hb => ?_
    --> b : ℕ;  hb : b ∈ range 8
    --> ⊢ ∑ x ∈ range 8, ∑ i ∈ range (yr b), z b i * ∑ j ∈ range (yr x), z x j * fb (gf b i) (gf x j) ≤ ∑ k ∈ range (yr b), z b k ^ 2
    have h8 := mem_range.1 hb
    --> h8 : b < 8
    rw [sum_eq_single_of_mem b hb]
    --> ⊢ ∑ i ∈ range (yr b), z b i * ∑ j ∈ range (yr b), z b j * fb (gf b i) (gf b j) ≤ ∑ k ∈ range (yr b), z b k ^ 2
    · have G := H.2.2.1 (b/2) (by omega) (b%2) (by omega); rw [Nat.div_add_mod] at G
      --> G : psd (yr b) fun k l => (if k = l then 1 else 0) - ∑ t ∈ range (ynn b k), Yv b k (yl (yg b k) t) * FY b l (yl (yg b k) t)
      refine le_trans (le_of_eq ?_) (gram_le G (z b)); unfold quad; scon k hk; rw [mul_sum]; scon l hl
      --> k : ℕ;  hk : k ∈ range (yr b);  l : ℕ;  hl : l ∈ range (yr b)
      --> ⊢ z b k * (z b l * fb (gf b k) (gf b l)) = z b k * (fun i j => ∑ t ∈ range (ynn b i), Yv b i (yl (yg b i) t) * FY b j (yl (yg b i) t)) k l * z b l
      rw [mul_assoc, mul_comm (z b l)]; congr 2; refine ((e ..).trans ?_).trans (ysum H h8 (mem_range.1 hk) (FY b l)).symm; scon a ha; rw [mem_range] at *; rw [FY, if_pos ⟨hl,ha⟩, ysum H h8 hl (FB b a)]; congr 1; scon c hc; rw [mem_range] at hc
      --> hb : b < 8;  hk : k < yr b;  hl : l < yr b;  a : ℕ;  ha : a < nb b;  c : ℕ;  hc : c < nb b
      --> ⊢ Yv b l c * fb (pf b a) (pf b c) = Yv b l c * FB b a c
      have x := (H.1 b hb a ha 0 (by simp)).2; have y := (H.1 b hb c hc 0 (by simp)).2
      --> x : bP b a < MO ∧ bQ b a < MO;  y : bP b c < MO ∧ bQ b c < MO
      rw [FB, if_pos ⟨ha,hc⟩, eE_eq E x.1 y.1 x.2 y.2, fb_pf]; /-> ⊢ (Yv b l c * inter eK (fun x => fo (bP b a) x * fo (bP b c) x) fun x => fo (bQ b a) x * fo (bQ b c) x) = Yv b l c * inter eK (fun x => eO (bP b a) x * eO (bP b c) x) fun x => eO (bQ b a) x * eO (bQ b c) x -/ rfl
    --> ⊢ ∀ b_1 ∈ range 8, b_1 ≠ b → ∑ i ∈ range (yr b), z b i * ∑ j ∈ range (yr b_1), z b_1 j * fb (gf b i) (gf b_1 j) = 0
    · intro d hd n
      --> d : ℕ;  hd : d ∈ range 8;  n : d ≠ b
      --> ⊢ ∑ i ∈ range (yr b), z b i * ∑ j ∈ range (yr d), z d j * fb (gf b i) (gf d j) = 0
      have this (k l) : fb (gf b k) (gf d l) = 0 := (e ..).trans (sum_eq_zero fun a ha => mul_eq_zero_of_right _ (sum_eq_zero fun c hc => mul_eq_zero_of_right _ (fb_0 H h8 (mem_range.1 hd) n.symm (mem_range.1 ha) (mem_range.1 hc))))
      simp [this]
  clear_value g
  have d : ∫ y, 2*(g y*u y)-F2 y*(g y*g y) ≤ ∫ y, Wp (y 0) (y 1)*u y^2 := by
    refine integral_mono_ae (by fun_prop) (by unfold Wp; fun_prop) ?_
    --> ⊢ (fun y => 2 * (g y * u y) - F2 y * (g y * g y)) ≤ᵐ[volume] fun y => Wp (y 0) (y 1) * u y ^ 2
    filter_upwards [ae_distinct] with y h
    --> y : Config 2;  h : ∀ (i j : Fin 2), i ≠ j → y i ≠ y j
    --> ⊢ 2 * (g y * u y) - F2 y * (g y * g y) ≤ Wp (y 0) (y 1) * u y ^ 2
    obtain ⟨p,q⟩ := (pw P (norm_pos_iff.2 (sub_ne_zero.2 (h 0 1 (by decide))))).c
    --> p : 0 < FF ‖y 0 - y 1‖;  q : 1 ≤ (1 / ‖y 0 - y 1‖ - gs kw ‖y 0 - y 1‖ + 3e-5) * FF ‖y 0 - y 1‖
    rw [show F2 y = FF ‖y 0-y 1‖ by simp [F2, eK, gk, ga, FF], Wp, gv_eq, ce0, sub_zero]
    --> ⊢ 2 * (g y * u y) - FF ‖y 0 - y 1‖ * (g y * g y) ≤ (1 / ‖y 0 - y 1‖ - gs kw ‖y 0 - y 1‖ + 3e-5) * u y ^ 2
    refine le_of_mul_le_mul_left ?_ p
    --> ⊢ FF ‖y 0 - y 1‖ * (2 * (g y * u y) - FF ‖y 0 - y 1‖ * (g y * g y)) ≤ FF ‖y 0 - y 1‖ * (… * u y ^ 2)
    linarith [mul_le_mul_of_nonneg_right q (sq_nonneg (u y)), sq_nonneg (FF ‖y 0-y 1‖*g y-u y)]
  ilin at d; simp only [hz]; unfold fb at c; /-> c : ∫ (y : Config 2), F2 y * (g y * g y) ≤ ∑ b ∈ range 8, ∑ k ∈ range (yr b), z b k ^ 2;  d : (2 * ∫ (a : Config 2), g a * u a) - ∫ (a : Config 2), F2 a * (g a * g a) ≤ …  ⊢ ∑ x ∈ range 8, ∑ x_1 ∈ range (yr x), z x x_1 ^ 2 ≤ ∫ (y : Config 2), Wp (y 0) (y 1) * u y ^ 2 -/ linarith
lemma baz2 (P : Pw.Facts) (E : Er.Facts) (H : Ba.Facts) {ψ : Config 6 → ℝ} (h : Test ψ) {i j} (n : i≠j) :
    ∑ b ∈ range 8, ∑ a ∈ range (nb b), ∑ c ∈ range (nb b), WW b (max a c) (min a c)*rdm₂ ψ i j (pf b a) (pf b c) ≤ ∫ x, Wp (x i) (x j)*ψ x^2 := by
  let s := Slice.several _ (Slice.injective_pair n)
  have l := Slice.Lifts.sum (range 8) fun b _ => Slice.Lifts.sum (range (nb b)) fun a _ => Slice.Lifts.sum (range (nb b)) fun c _ => (s.lifts_overlaps (f := pf b a) (g := pf b c) h.trial.rapid (by fun_prop) (by fun_prop)).const_mul (WW b (max a c) (min a c))
  --> l : s.Lifts ψ (fun u => ∑ a ∈ range 8, ∑ a_1 ∈ range (nb a), ∑ a_2 ∈ range (nb a), WW a (max a_1 a_2) (min a_1 a_2) * ((∫ (y : Config (Nat.succ 0).succ), pf a a_1 y * u y) * ∫ (y : Config (Nat.succ 0).succ), pf a a_2 y * u y)) (∑ a ∈ range 8, ∑ a_1 ∈ range (nb a), ∑ a_2 ∈ range (nb a), WW a (max a_1 a_2) (min a_1 a_2) * s.rdm ψ (pf a a_1) (pf a a_2))
  simp only [s, Slice.pair_rdm] at l
  --> l : (Slice.several ![i, j] ⋯).Lifts ψ … (∑ x ∈ range 8, ∑ x_1 ∈ range (nb x), ∑ x_2 ∈ range (nb x), WW x (max x_1 x_2) (min x_1 x_2) * rdm₂ ψ i j (pf x x_1) (pf x x_2))
  refine l.le (s.lifts_mean (v := fun y => Wp (y 0) (y 1)) h.trial.rapid (by unfold Wp; fun_prop)) fun x => ?_
  --> x : Config 6
  --> ⊢ ∑ a ∈ range 8, ∑ a_1 ∈ range (nb a), ∑ a_2 ∈ range (nb a), WW a (max a_1 a_2) (min a_1 a_2) * ((∫ (y : Config (Nat.succ 0).succ), pf a a_1 y * (fun y => ψ ((Slice.several ![i, j] ⋯).put x y)) y) * ∫ (y : Config (Nat.succ 0).succ), pf a a_2 y * (fun y => ψ ((Slice.several ![i, j] ⋯).put x y)) y) ≤ ∫ (y : Config (Nat.succ 0).succ), Wp (y 0) (y 1) * (fun y => ψ ((Slice.several ![i, j] ⋯).put x y)) y ^ 2
  suffices ∀ u : Config 2 → ℝ, Test u → ∑ b ∈ range 8, ∑ a ∈ range (nb b), ∑ c ∈ range (nb b), WW b (max a c) (min a c)*((∫ y, pf b a y*u y)*∫ y, pf b c y*u y) ≤ ∫ y, Wp (y 0) (y 1)*u y^2 from this _ (s.test h x)
  --> ⊢ ∀ (u : Config 2 → ℝ), Test u → ∑ b ∈ range 8, ∑ a ∈ range (nb b), ∑ c ∈ range (nb b), WW b (max a c) (min a c) * ((∫ (y : Config 2), pf b a y * u y) * ∫ (y : Config 2), pf b c y * u y) ≤ ∫ (y : Config 2), Wp (y 0) (y 1) * u y ^ 2
  intro u hu; refine le_trans (le_of_eq ?_) (baz P E H hu); scon b hb
  --> u : Config 2 → ℝ;  hu : Test u;  b : ℕ;  hb : b ∈ range 8
  --> ⊢ … = ∑ k ∈ range (yr b), (∫ (y : Config 2), gf b k y * u y) ^ 2
  simp only [gf, sum_mul, mul_assoc]; ilin; simp only [sq, sum_mul_sum]; symm; rw [sum_comm]; scon a ha; rw [sum_comm]; scon c hc
  --> a : ℕ;  ha : a ∈ range (nb b);  c : ℕ;  hc : c ∈ range (nb b)
  --> ⊢ ∑ x ∈ range (yr b), (Yv b x a * ∫ (a_1 : Config 2), pf b a a_1 * u a_1) * (Yv b x c * ∫ (a : Config 2), pf b c a * u a) = …
  rw [mem_range] at *; rw [WW, if_pos (by omega), sum_mul]; scon k hk
  --> hb : b < 8;  ha : a < nb b;  hc : c < nb b;  k : ℕ;  hk : k ∈ range (yr b)
  --> ⊢ (Yv b k a * …) * (Yv b k c * ∫ (a : Config 2), pf b c a * u a) = Yv b k (max a c) * Yv b k (min a c) * …
  rcases le_total a c with g|g <;> simp [g] <;> ring
def R1 : Space ≃ₗᵢ[ℝ] Space := (fl 0).trans (fl 2)
lemma R1_a (x j) : R1 x j = ![-1,1,-1] j*x j := by fin_cases j <;> simp [R1, fl_a, sg]
@[simp] lemma R1_R1 (x) : R1 (R1 x) = x := by ext j; /-> j : Fin 3  ⊢ (R1 (R1 x)).ofLp j = x.ofLp j -/ fin_cases j <;> simp [R1_a]
def RS (S : Finset (Fin 6)) : Config 6 ≃L[ℝ] Config 6 := .piCongrRight fun i => if i ∈ S then R1.toContinuousLinearEquiv else .refl ℝ _
lemma RS_a (S x i) : RS S x i = if i ∈ S then R1 (x i) else x i := by by_cases h : i ∈ S <;> simp [RS, h]
@[simp] lemma RS_RS (S x) : RS S (RS S x) = x := by funext i; simp only [RS_a]; /-> i : Fin 6  ⊢ (if i ∈ S then R1 (if i ∈ S then R1 (x i) else x i) else if i ∈ S then R1 (x i) else x i) = x i -/ split_ifs <;> simp
lemma int_RS (S) (f : Config 6 → ℝ) : ∫ x, f (RS S x) = ∫ x, f x := by
  refine MeasurePreserving.integral_comp ?_ (RS S).toHomeomorph.measurableEmbedding f
  --> ⊢ MeasurePreserving (⇑(RS S).toHomeomorph) volume volume
  change MeasurePreserving (RS S)
  rw [show ⇑(RS S) = _ from funext₂ (RS_a S)]
  --> ⊢ MeasurePreserving (fun a b => if b ∈ S then R1 (a b) else a b) volume volume
  refine volume_preserving_pi (f := fun i (x : Space) => if i ∈ S then R1 x else x) fun i => ?_
  --> i : Fin 6  ⊢ MeasurePreserving (fun x => if i ∈ S then R1 x else x) volume volume
  split_ifs; /-> h✝ : i ∈ S  ⊢ MeasurePreserving (fun x => R1 x) volume volume -/ exacts [R1.measurePreserving, .id _]
lemma RS_t {ψ : Config 6 → ℝ} (h : Test ψ) (S) : Test fun x => ψ (RS S x) := ⟨h.1.comp (RS S).contDiff, h.2.comp_homeomorph (RS S).toHomeomorph⟩
lemma cube {ψ : Config 6 → ℝ} (h : Test ψ) (S) : (∫ x, ψ x^2)-∫ x, ψ x*ψ (RS S x) ≤ ∑ i ∈ S, ((∫ x, ψ x^2)-∫ x, ψ x*ψ (RS {i} x)) := by
  induction S using Finset.induction with
  --> ⊢ (∫ (x : Config 6), ψ x ^ 2) - ∫ (x : Config 6), ψ x * ψ ((RS ∅) x) ≤ ∑ i ∈ ∅, …
  | empty => simp [show ∀ x, RS ∅ x = x from fun x => by funext i; simp [RS_a], sq]
  | insert i S n ih =>
    --> i : Fin 6;  n : i ∉ S
    --> ih : (∫ (x : Config 6), ψ x ^ 2) - ∫ (x : Config 6), ψ x * ψ ((RS S) x) ≤ ∑ i ∈ S, ((∫ (x : Config 6), ψ x ^ 2) - ∫ (x : Config 6), ψ x * ψ ((RS {i}) x))
    --> ⊢ (∫ (x : Config 6), ψ x ^ 2) - ∫ (x : Config 6), ψ x * ψ ((RS (insert i S)) x) ≤ ∑ i ∈ insert i S, …
    have e1 (x) : RS S (RS {i} x) = RS (insert i S) x := by funext j; /-> j : Fin 6  ⊢ (RS S) ((RS {i}) x) j = (RS (insert i S)) x j -/ by_cases g : j=i <;> simp [RS_a, g, n]
    have e2 (x) : RS {i} (RS S x) = RS (insert i S) x := by funext j; /-> j : Fin 6  ⊢ (RS {i}) ((RS S) x) j = (RS (insert i S)) x j -/ by_cases g : j=i <;> simp [RS_a, g, n]
    have e3 (x) : RS (insert i S) (RS {i} x) = RS S x := by rw [← e1, RS_RS]
    have e4 (x) : RS (insert i S) (RS S x) = RS {i} x := by rw [← e2, RS_RS]
    have e5 (x) : RS S (RS (insert i S) x) = RS {i} x := by rw [← e1, RS_RS]
    have e6 (x) : RS {i} (RS (insert i S) x) = RS S x := by rw [← e2, RS_RS]
    have I (S) : Integrable fun x => ψ x*ψ (RS S x) := (RS_t h S).integrable_mul h.1.continuous
    let F := fun x => ψ x^2-ψ x*ψ (RS S x)-ψ x*ψ (RS {i} x)+ψ x*ψ (RS (insert i S) x)
    have t (S) := RS_t h S
    --> t : ∀ (S : Finset (Fin 6)), Test fun x => ψ ((RS S) x)
    have iF : Test F := by have k {a b c : Config 6 → ℝ} (_ : Test a) (_ : Test b) (_ : Test c) : Test fun x => ψ x^2-ψ x*a x-ψ x*b x+ψ x*c x := by simp only [sq]; /-> ⊢ Test fun x => ψ x * ψ x - ψ x * a x - ψ x * b x + ψ x * c x -/ fun_prop
                           exact k (t _) (t _) (t _)
    have J (S) := (RS_t iF S).trial.rapid.integrable; have J0 := iF.trial.rapid.integrable
    --> J : ∀ (S : Finset (Fin 6)), Integrable (fun x => F ((RS S) x)) volume;  J0 : Integrable F volume
    have z : 0 ≤ ∫ x, F x+F (RS S x)+F (RS {i} x)+F (RS (insert i S) x) := integral_nonneg fun x => by
      --> x : Config 6  ⊢ 0 x ≤ F x + F ((RS S) x) + F ((RS {i}) x) + F ((RS (insert i S)) x)
      simp only [F, e1, e2, e3, e4, e5, e6, RS_RS, Pi.zero_apply]; linarith [sq_nonneg (ψ x-ψ (RS S x)-ψ (RS {i} x)+ψ (RS (insert i S) x))]
    rw [integral_add ((J0.fun_add (J _)).fun_add (J _)) (J _), integral_add (J0.fun_add (J _)) (J _), integral_add J0 (J _), int_RS, int_RS, int_RS] at z
    --> z : 0 ≤ (((∫ (a : Config 6), F a) + ∫ (x : Config 6), F x) + ∫ (x : Config 6), F x) + ∫ (x : Config 6), F x
    have I0 : Integrable fun x => ψ x^2 := by fun_prop
    simp only [F] at z; rw [integral_add ((I0.sub' (I _)).sub' (I _)) (I _), integral_sub (I0.sub' (I _)) (I _), integral_sub I0 (I _)] at z
    rw [sum_insert n]; /-> ⊢ … ≤ … + ∑ x ∈ S, ((∫ (x : Config 6), ψ x ^ 2) - ∫ (x_1 : Config 6), ψ x_1 * ψ ((RS {x}) x_1)) -/ linarith
def ev (p : ℕ) : ℝ := if (obit p 0+obit p 2)%2=0 then 1 else 0
lemma odd_le (H : Ba.Facts) (G : psd MO fun i j => (if i=j then 1 else 0)-ip (fo i) (fo j)) {ψ : Config 6 → ℝ} (h : Test ψ) (o : ∀ x, ψ (RS univ x) = -ψ x) :
    ∑ p ∈ range MO, ev p*∑ i, rdm₁ ψ i (fo p) (fo p) ≤ 5*∫ x, ψ x^2 := by
  have a {u : Space → ℝ} (hu : Test u) : 2*∑ p ∈ range MO, ev p*(ip (fo p) u*ip (fo p) u) ≤ (∫ y, u y^2)+∫ y, u y*u (R1 y) := by
    have t : Test fun y => u (R1 y) := ⟨hu.1.comp R1.contDiff, hu.2.comp_homeomorph R1.toHomeomorph⟩
    have e (p) (hp : p<MO) (z : (obit p 0+obit p 2)%2=0) : ip (fo p) (fun y => u (R1 y)) = ip (fo p) u := by
      rw [ip, ← int_iso R1]; icon x; simp only [R1_R1]; congr 1
      --> x : Space  ⊢ fo p (R1 x) = fo p x
      simp only [R1, LinearIsometryEquiv.trans_apply, fo_fl H hp]; /-> ⊢ (-1) ^ obit p ↑2 * ((-1) ^ obit p ↑0 * fo p x) = fo p x -/ rw [← mul_assoc, ← pow_add, Even.neg_one_pow (Nat.even_iff.2 (by simp; omega)), one_mul]
    have n : ip (fun y => u (R1 y)) (fun y => u (R1 y)) = ip u u := int_iso R1 fun y => u y*u y
    change _ ≤ _+ip u fun y => u (R1 y)
    --> ⊢ 2 * ∑ p ∈ range MO, ev p * (ip (fo p) u * ip (fo p) u) ≤ (∫ (y : Space), u y ^ 2) + ip u fun y => u (R1 y)
    generalize (fun y => u (R1 y)) = v at *
    --> v : Space → ℝ;  t : Test v;  e : ∀ p < MO, (obit p 0 + obit p 2) % 2 = 0 → ip (fo p) v = ip (fo p) u
    --> n : ip v v = ip u u
    --> ⊢ 2 * ∑ p ∈ range MO, ev p * (ip (fo p) u * ip (fo p) u) ≤ (∫ (y : Space), u y ^ 2) + ip u v
    have b := bess fo_tr G (f := fun y => u y+v y) (by fun_prop)
    --> b : ∑ i ∈ range MO, (ip (fo i) fun y => u y + v y) ^ 2 ≤ ip (fun y => u y + v y) fun y => u y + v y
    simp (disch := fun_prop) only [ip_al, ip_ar] at b
    --> b : ∑ x ∈ range MO, (ip (fo x) u + ip (fo x) v) ^ 2 ≤ ip u u + ip v u + (ip u v + ip v v)
    have c : 4*∑ p ∈ range MO, ev p*(ip (fo p) u*ip (fo p) u) ≤ ∑ p ∈ range MO, (ip (fo p) u+ip (fo p) v)^2 := by
      rw [mul_sum]; refine sum_le_sum fun p hp => ?_
      --> p : ℕ;  hp : p ∈ range MO
      --> ⊢ 4 * (ev p * (ip (fo p) u * ip (fo p) u)) ≤ (ip (fo p) u + ip (fo p) v) ^ 2
      unfold ev; split_ifs with z; rw [e p (mem_range.1 hp) z]; linarith; /-> z : ¬(obit p 0 + obit p 2) % 2 = 0  ⊢ 4 * (0 * (ip (fo p) u * ip (fo p) u)) ≤ (ip (fo p) u + ip (fo p) v) ^ 2 -/ simp [sq_nonneg]
    rw [ip_sq]; /-> ⊢ 2 * ∑ p ∈ range MO, ev p * (ip (fo p) u * ip (fo p) u) ≤ ip u u + ip u v -/ linarith [ip_c u v]
  have b (i) : 2*∑ p ∈ range MO, ev p*rdm₁ ψ i (fo p) (fo p) ≤ (∫ x, ψ x^2)+∫ x, ψ x*ψ (RS {i} x) := by
    have l := (Slice.Lifts.sum (range MO) fun p _ => ((Slice.one i).lifts_overlaps (f := fo p) (g := fo p) h.trial.rapid (by fun_prop) (by fun_prop)).const_mul (ev p)).const_mul 2
    --> l : (Slice.one i).Lifts ψ (fun u => 2 * ∑ a ∈ range MO, ev a * ((∫ (y : Space), fo a y * u y) * ∫ (y : Space), fo a y * u y)) (2 * ∑ a ∈ range MO, ev a * (Slice.one i).rdm ψ (fo a) (fo a))
    have r : (Slice.one i).Lifts ψ (fun u => ∫ y, u y*u (R1 y)) (∫ x, ψ x*ψ (RS {i} x)) := by
      have e (x y) : (Slice.one i).put x (R1 y) = RS {i} ((Slice.one i).put x y) := by funext j; /-> j : Fin 6  ⊢ (Slice.one i).put x (R1 y) j = (RS {i}) ((Slice.one i).put x y) j -/ by_cases g : j=i <;> simp [RS_a, g]
      simp only [Slice.Lifts, e]; /-> ⊢ Integrable (fun x => ∫ (y : Space), ψ ((Slice.one i).put x y) * ψ ((RS {i}) ((Slice.one i).put x y))) (Slice.one i).rest ∧ ∫ (x : Config 6), ∫ (y : Space), ψ ((Slice.one i).put x y) * ψ ((RS {i}) ((Slice.one i).put x y)) ∂(Slice.one i).rest = ∫ (x : Config 6), ψ x * ψ ((RS {i}) x) -/ exact (Slice.one i).fubini ((RS_t h _).integrable_mul h.1.continuous)
    simpa using l.le (((Slice.one i).lifts_sq h.trial.rapid).add r) fun x => a ((Slice.one i).test h x)
  have c := cube h univ; have d := sum_le_sum fun i (_ : i ∈ univ) => b i
  --> c : (∫ (x : Config 6), ψ x ^ 2) - ∫ (x : Config 6), ψ x * ψ ((RS univ) x) ≤ ∑ i, ((∫ (x : Config 6), ψ x ^ 2) - ∫ (x : Config 6), ψ x * ψ ((RS {i}) x))
  --> d : ∑ i, 2 * ∑ p ∈ range MO, ev p * rdm₁ ψ i (fo p) (fo p) ≤ ∑ i, ((∫ (x : Config 6), ψ x ^ 2) + ∫ (x : Config 6), ψ x * ψ ((RS {i}) x))
  simp only [o, mul_neg, integral_neg, ← sq] at c; simp only [mul_sum _ _ (ev _)]; rw [sum_comm]
  --> c : (∫ (x : Config 6), ψ x ^ 2) - -∫ (x : Config 6), ψ x ^ 2 ≤ …
  --> ⊢ ∑ y, ∑ x ∈ range MO, ev x * rdm₁ ψ y (fo x) (fo x) ≤ 5 * ∫ (x : Config 6), ψ x ^ 2
  simp only [Fin.sum_univ_six] at c d ⊢; /-> ⊢ ∑ x ∈ range MO, ev x * rdm₁ ψ 0 (fo x) (fo x) + ∑ x ∈ range MO, ev x * rdm₁ ψ 1 (fo x) (fo x) + ∑ x ∈ range MO, ev x * rdm₁ ψ 2 (fo x) (fo x) + ∑ x ∈ range MO, ev x * rdm₁ ψ 3 (fo x) (fo x) + ∑ x ∈ range MO, ev x * rdm₁ ψ 4 (fo x) (fo x) + ∑ x ∈ range MO, ev x * rdm₁ ψ 5 (fo x) (fo x) ≤ 5 * ∫ (x : Config 6), ψ x ^ 2 -/ linarith
end BH
end
end

-- Module Gr
def Gr.Facts : Prop :=
  (∀ «s» : ℕ, «s» < Numerics.«NS» → (∀ «t» : ℕ, «t» < Numerics.«NS» → (((Numerics.«qA» (Numerics.«sp» «s» «t»)) = ((Numerics.«sA» «s») + (Numerics.«sA» «t»))) ∧ (((Numerics.«qB» (Numerics.«sp» «s» «t»)) = ((Numerics.«sB» «s») + (Numerics.«sB» «t»))) ∧ (((Numerics.«qC» (Numerics.«sp» «s» «t»)) = ((Numerics.«sC» «s») + (Numerics.«sC» «t»))) ∧ ((Numerics.«xA» (Numerics.«xe» (Numerics.«sp» «s» «t»))) = ((Numerics.«sA» «s») + (Numerics.«sA» «t»)))))))) ∧
  True
section
noncomputable section
namespace BH
open QM Numerics Finset Real
def Vg (p : ℕ) (x : Space) : ℝ := ∑ k ∈ range 42, vc p k*∑ m ∈ range 3, wz k m*ga (kt k) (cy m) x
@[fun_prop] lemma Vg_t (p) : Tempered (Vg p) := by unfold Vg; /-> ⊢ Tempered fun x => ∑ k ∈ range 42, vc p k * ∑ m ∈ range 3, wz k m * ga (kt k) (cy m) x -/ fun_prop
lemma Vg_pr (p) {A : ℝ} (h : 0<A) (a b c B C) {w : Space → ℝ} (hw : Tempered w) : ∫ x, w x*(Vg p x*pr a b c A B C x) =
    ∑ k ∈ range 42, vc p k*∑ m ∈ range 3, wz k m*∫ x, w x*pr a b c (A+kt k) (B+kt k*cy m) (C+kt k*cy m*cy m) x := by
  have t := pr_tr h
  --> t : ∀ (a b c : ℕ) (B C : ℝ), Trial (pr a b c A B C)
  have e (x) : w x*(Vg p x*pr a b c A B C x) = ∑ k ∈ range 42, vc p k*∑ m ∈ range 3, wz k m*(w x*(ga (kt k) (cy m) x*pr a b c A B C x)) := by
    simp only [Vg, mul_sum, sum_mul]; scon k hk; scon m hm; /-> k : ℕ;  hk : k ∈ range 42;  m : ℕ;  hm : m ∈ range 3  ⊢ w x * (vc p k * (wz k m * ga (kt k) (cy m) x) * pr a b c A B C x) = vc p k * (wz k m * …) -/ ring
  simp only [e]; ilin; /-> ⊢ ∑ x ∈ range 42, vc p x * ∑ x_1 ∈ range 3, wz x x_1 * ∫ (a_1 : Space), w a_1 * (ga (kt x) (cy x_1) a_1 * pr a b c A B C a_1) = … -/ simp only [ga_pr]
lemma Vg_1 (p) {A : ℝ} (h : 0<A) (a b c B C) : ∫ x, Vg p x*pr a b c A B C x = ∑ k ∈ range 42, vc p k*(Gm a (A+kt k) 0 0*Yg b A B C k*Gm c (A+kt k) 0 0) := by
  have := Vg_pr p h a b c B C (w := fun _ => 1) (by fun_prop)
  --> this : ∫ (x : Space), 1 * (Vg p x * pr a b c A B C x) = ∑ k ∈ range 42, vc p k * ∑ m ∈ range 3, wz k m * ∫ (x : Space), 1 * pr a b c (A + kt k) (B + kt k * cy m) (C + kt k * cy m * cy m) x
  simp only [one_mul, pr_i (add_pos_of_pos_of_nonneg h (kt0 _))] at this
  --> this : ∫ (x : Space), Vg p x * pr a b c A B C x = ∑ x ∈ range 42, vc p x * ∑ x_1 ∈ range 3, wz x x_1 * I3 a b c (A + kt x) (B + kt x * cy x_1) (C + kt x * cy x_1 * cy x_1)
  rw [this]; scon k hk; simp only [Yg, I3, mul_sum, sum_mul]; scon m hm; /-> k : ℕ;  hk : k ∈ range 42;  m : ℕ;  hm : m ∈ range 3  ⊢ vc p k * (wz k m * (Gm a (A + kt k) 0 0 * Gm b (A + kt k) (B + kt k * cy m) (C + kt k * cy m * cy m) * Gm c (A + kt k) 0 0)) = vc p k * (Gm a (A + kt k) 0 0 * (wz k m * Gm b (A + kt k) (B + kt k * cy m) (C + kt k * cy m * cy m)) * Gm c (A + kt k) 0 0) -/ ring
def pq (i a b c : ℕ) := pr a b c (pA i) (pB i) (pC i)
@[fun_prop] lemma pq_t (i a b c) : Trial (pq i a b c) := pr_tr (pA_pos i) ..
def Kf (h k i : ℕ) (x : Space) : ℝ := ∑ t ∈ range (en k), ek h k i t*pq i (ea k i t) (ebb k i t) (ec k i t) x
@[fun_prop] lemma Kf_t (h k i) : Trial (Kf h k i) := by unfold Kf; /-> ⊢ Trial fun x => ∑ t ∈ range (en k), ek h k i t * pq i (ea k i t) (ebb k i t) (ec k i t) x -/ fun_prop
def Vf (h i : ℕ) (x : Space) : ℝ := Vg (hq h) x*pm i x
@[fun_prop] lemma Vf_t (h i) : Trial (Vf h i) := by unfold Vf; /-> ⊢ Trial fun x => Vg (hq h) x * pm i x -/ fun_prop
def El (h k i : ℕ) (x : Space) : ℝ := (if k=0 then 1 else 0)*Vf h i x+Kf h k i x
@[fun_prop] lemma El_t (h k i) : Trial (El h k i) := by unfold El; generalize (if k=0 then (1:ℝ) else 0) = c; /-> c : ℝ  ⊢ Trial fun x => c * Vf h i x + Kf h k i x -/ fun_prop
lemma GG_eq (H : Gr.Facts) (h k i l j) : GG h k i l j = ip (El h k i) (El h l j) := by
  have S (i j) : qA (sp (psh i) (psh j)) = pA i+pA j ∧ qB (sp (psh i) (psh j)) = pB i+pB j ∧ qC (sp (psh i) (psh j)) = pC i+pC j ∧ xA (xe (sp (psh i) (psh j))) = pA i+pA j :=
    H.1 _ (Nat.mod_lt _ (Nat.succ_pos _)) _ (Nat.mod_lt _ (Nat.succ_pos _))
  have P (i j) := add_pos (pA_pos i) (pA_pos j)
  --> P : ∀ (i j : ℕ), 0 < pA i + pA j
  have M1 (p s a b c) : m1 p s a b c = m1d p s a b c := by
    simp only [m1]; split_ifs with g; /-> g : 0 < u2 (uoff s + mi a b c) ∧ us (uoff s + mi a b c) = s ∧ ua (uoff s + mi a b c) = a ∧ ub (uoff s + mi a b c) = b ∧ uc (uoff s + mi a b c) = c  ⊢ m1t p (uoff s + mi a b c) = m1d p s a b c -/ exacts [by simp only [m1t, g, if_true], rfl]
  have M2 (p s a b c) : m2 p s a b c = m2d p s a b c := by
    simp only [m2]; split_ifs with g; /-> g : 1 < u2 (uoff s + mi a b c) ∧ us (uoff s + mi a b c) = s ∧ ua (uoff s + mi a b c) = a ∧ ub (uoff s + mi a b c) = b ∧ uc (uoff s + mi a b c) = c  ⊢ m2t p (uoff s + mi a b c) = m2d p s a b c -/ exacts [by simp only [m2t, g, if_true], rfl]
  have M3 (s n k l) : Y2 s n k l = Y2d s n k l := by
    simp only [Y2]; split_ifs with g; swap; /-> g : ¬(ys (yo s + n) = s ∧ yn (yo s + n) = n)  ⊢ Y2d s n k l = Y2d s n k l -/ rfl
    --> g : ys (yo s + n) = s ∧ yn (yo s + n) = n  ⊢ Y2t (yo s + n) (max k l) (min k l) = Y2d s n k l
    have f (k l) : Y2f s n k l = Y2d s n k l := by
      by_cases a : k<33 <;> by_cases b : l<33 <;> simp only [Y2f, Y2d, Yg, Y2g, Gm, ky, kyy, wz, a, b, if_true, if_false] <;> simp
    simp only [Y2t, g, min_le_max, if_true, f]
    --> ⊢ Y2d s n (max k l) (min k l) = Y2d s n k l
    rcases le_total l k with a|a
    --> a : l ≤ k
    · rw [max_eq_left a, min_eq_right a]
    --> a : k ≤ l
    rw [max_eq_right a, min_eq_left a]; simp only [Y2d, Yg, mul_sum]; rw [sum_comm]; scon m hm; scon j hj
    --> m : ℕ;  hm : m ∈ range 3;  hj : j ∈ range 3
    --> ⊢ wz l j * (wz k m * Gm n (qA s + kt l + kt k) (qB s + kt l * cy j + kt k * cy m) (qC s + kt l * cy j * cy j + kt k * cy m * cy m)) = wz k m * (wz l j * Gm n (qA s + kt k + kt l) (qB s + kt k * cy m + kt l * cy j) (qC s + kt k * cy m * cy m + kt l * cy j * cy j))
    rw [mul_left_comm, add_right_comm (qA s), add_right_comm (qB s), add_right_comm (qC s)]
  have a (i k j) : VK h i k j = ip (Vf h i) (Kf h k j) := by
    unfold Kf VK; rw [ip_sr (fun _ => pq_t ..) (Vf_t ..)]; scon t ht; congr 1
    --> t : ℕ;  ht : t ∈ range (en k)
    --> ⊢ m1 (hq h) (sp (psh i) (psh j)) (pa i + ea k j t) (pb i + ebb k j t) (pc i + ec k j t) = ip (Vf h i) (pq j (ea k j t) (ebb k j t) (ec k j t))
    simp only [ip, Vf, mul_assoc (Vg _ _), pm, pq, pr_mul, Vg_1 _ (P i j), M1, m1d, X1, Y1, S]
  have b : m2 (hq h) (sp (psh i) (psh j)) (pa i+pa j) (pb i+pb j) (pc i+pc j) = ip (Vf h i) (Vf h j) := by
    have e (x) : Vf h i x*Vf h j x = Vg (hq h) x*(Vg (hq h) x*(pm i x*pm j x)) := by unfold Vf; /-> ⊢ Vg (hq h) x * pm i x * (Vg (hq h) x * pm j x) = Vg (hq h) x * (Vg (hq h) x * (pm i x * pm j x)) -/ ring
    simp only [ip, e, pm, pr_mul]; rw [Vg_pr _ (P i j) _ _ _ _ _ (Vg_t _), M2, m2d]; scon k hk; congr 1
    --> hk : k ∈ range 42
    --> ⊢ ∑ l ∈ range 42, vc (hq h) l * (X2 (xe (sp (psh i) (psh j))) (pa i + pa j) k l * Y2 (sp (psh i) (psh j)) (pb i + pb j) k l * X2 (xe (sp (psh i) (psh j))) (pc i + pc j) k l) = ∑ m ∈ range 3, wz k m * ∫ (x : Space), Vg (hq h) x * pr (pa i + pa j) (pb i + pb j) (pc i + pc j) (pA i + pA j + kt k) (pB i + pB j + kt k * cy m) (pC i + pC j + kt k * cy m * cy m) x
    simp only [Vg_1 _ (add_pos_of_pos_of_nonneg (P i j) (kt0 k)), M3, Y2d, X2, S, mul_sum, sum_mul]
    rw [sum_comm]; scon m hm; scon l hl; /-> m : ℕ;  hm : m ∈ range 3;  hl : l ∈ range 42  ⊢ (long) -/ ring
  have c : ∑ t ∈ range (en k), ek h k i t*∑ s ∈ range (en l), ek h l j s*m0 (sp (psh i) (psh j)) (ea k i t+ea l j s) (ebb k i t+ebb l j s) (ec k i t+ec l j s) = ip (Kf h k i) (Kf h l j) := by
    refine .trans ?_ (ip_sl (fun _ => pq_t ..) (Kf_t ..) _ _).symm; scon t ht; congr 1
    --> t : ℕ;  ht : t ∈ range (en k)  ⊢ … = ip (pq i (ea k i t) (ebb k i t) (ec k i t)) (Kf h l j)
    refine .trans ?_ (ip_sr (fun _ => pq_t ..) (pq_t ..) _ _).symm
    --> ⊢ … = ∑ i_1 ∈ range (en l), ek h l j i_1 * ip … (pq j (ea l j i_1) (ebb l j i_1) (ec l j i_1))
    simp only [ip, pq, pr_mul, pr_i (P i j), m0, X0, Y0, S, I3]
  rw [GG, a, a, b, c, ip_c (Vf h j)]; unfold El
  --> ⊢ (((ip (Kf h k i) (Kf h l j) + if k = 0 then ip (Vf h i) (Kf h l j) else 0) + if l = 0 then ip (Kf h k i) (Vf h j) else 0) + if k = 0 ∧ l = 0 then ip (Vf h i) (Vf h j) else 0) = ip (fun x => (if k = 0 then 1 else 0) * Vf h i x + Kf h k i x) fun x => (if l = 0 then 1 else 0) * Vf h j x + Kf h l j x
  by_cases x : k=0 <;> by_cases y : l=0 <;> simp (disch := fun_prop) only [x, y, if_true, if_false, and_self, and_false, false_and, one_mul, zero_mul, zero_add, add_zero, ip_al, ip_ar] <;> ring
lemma GT_eq (H : Gr.Facts) (h k i l j) : GT h k i l j = ip (El h k i) (El h l j) := by
  rw [← GG_eq H]; unfold Numerics.GT GTt; /-> ⊢ (if k = 2 ∨ i < NT then if k = 2 ∨ i < NT then GG h k i l j else 0 else GG h k i l j) = GG h k i l j -/ split_ifs <;> rfl
lemma El2 (h i) : El h 2 i = pm i := by ext; /-> x✝ : Space  ⊢ El h 2 i x✝ = pm i x✝ -/ simp [El, Kf, en, ek, ea, ebb, ec, pq, pm]
lemma El1 (h i) : El h 1 i = Dv (pm i) := by
  ext; simp [El, Kf, en, ek, ea, ebb, ec, pq, pm, Dv, pd_pr, sum_range_succ, pr_eq]; /-> x✝ : Space  ⊢ (long) -/ ring
def Po (h : ℕ) (x : Space) : ℝ := Vg (hq h) x+qp (hc0 h) (hc1 h) (hc2 h) x
@[fun_prop] lemma Po_t (h) : Tempered (Po h) := by unfold Po; /-> ⊢ Tempered fun x => Vg (hq h) x + qp (hc0 h) (hc1 h) (hc2 h) x -/ fun_prop
lemma El0 (h i) {f} (hf : Trial f) : form₁ (Po h) f (pm i) = ip f (El h 0 i) := by
  refine (form_pr (pA_pos i) _ _ _ _ _ _ _ _ (Vg_t _) hf).trans ?_
  --> ⊢ ∫ (x : Space), f x * (Vg (hq h) x * pr (pa i) (pb i) (pc i) (pA i) (pB i) (pC i) x + hp (hc0 h) (hc1 h) (hc2 h) (pa i) (pb i) (pc i) (pA i) (pB i) (pC i) x) = ip f (El h 0 i)
  simp [ip, El, Kf, en, ek, ea, ebb, ec, pq, pm, Vf, hp]
def g3 (c : ℕ → ℝ) (x : Space) : ℝ := 4*gv c 0 x+gv c 2.507 x+gv c (-2.507) x
@[fun_prop] lemma g3_t (c) : Tempered (g3 c) := by unfold g3; /-> ⊢ Tempered fun x => 4 * gv c 0 x + gv c 2.507 x + gv c (-2.507) x -/ fun_prop
lemma Vg_eq (p x) : Vg p x = -g3 kU x/0.999919+if p<2 then eb p (‖x‖^2) else 0 := by
  rw [Vg, show 42=33+9 from rfl, sum_range_add]; congr 1
  --> ⊢ ∑ x_1 ∈ range 33, vc p x_1 * ∑ m ∈ range 3, wz x_1 m * ga (kt x_1) (cy m) x = -g3 kU x / 0.999919
  · simp only [g3, gv, mul_sum, ← sum_add_distrib, ← sum_neg_distrib, sum_div]; scon k hk
    --> k : ℕ;  hk : k ∈ range 33
    --> ⊢ ∑ i ∈ range 3, vc p k * (wz k i * ga (kt k) (cy i) x) = -(4 * (kU k * ga (kt k) 0 x) + kU k * ga (kt k) 2.507 x + kU k * ga (kt k) (-2.507) x) / 0.999919
    simp [sum_range_succ, vc, wz, mem_range.1 hk, cy, cz]; /-> ⊢ -kU k / 0.999919 * (4 * ga (kt k) 0 x) + -kU k / 0.999919 * ga (kt k) 2.507 x + -kU k / 0.999919 * ga (kt k) (-2.507) x = (-(kU k * ga (kt k) (-2.507) x) + (-(kU k * ga (kt k) 2.507 x) + -(4 * (kU k * ga (kt k) 0 x)))) / 0.999919 -/ ring
  --> ⊢ ∑ x_1 ∈ range 9, vc p (33 + x_1) * ∑ m ∈ range 3, wz (33 + x_1) m * ga (kt (33 + x_1)) (cy m) x = if p < 2 then eb p (‖x‖ ^ 2) else 0
  · by_cases h : p<2 <;> simp [vc, wz, h, cy, eb, ga]
end BH
end
end

-- Module Ob
def Ob.Facts : Prop :=
  (∀ «e» : ℕ, «e» < (3 : ℕ) → (∀ «c» : ℕ, «c» < (2 : ℕ) → (∀ «a» : ℕ, «a» < ((2 : ℕ) * Numerics.«NF») → (((Numerics.«wo» «e» «c» «a») + (Numerics.«wl» «e» «c» «a»)) ≤ Numerics.«NT»)))) ∧
  (∀ «e» : ℕ, «e» < (3 : ℕ) → (Numerics.psd ((2 : ℕ) * Numerics.«NF») fun «a» «b» : ℕ => ((Numerics.«Mc» «e» (0 : ℕ) «a» «b») + (Numerics.«Mc» «e» (1 : ℕ) «a» «b»)))) ∧
  True
section
noncomputable section
namespace BH
open QM Numerics Finset Real
def Wf (e c a : ℕ) := sf (wl e c a) (wc e c a) (wo e c a+·)
@[fun_prop] lemma Wf_t (e c a) : Trial (Wf e c a) := sf_tr ..
@[fun_prop] lemma Wf_d (e c a) : Differentiable ℝ (Wf e c a) := sf_df _ _ _
def Ef (h k e c a : ℕ) (x : Space) : ℝ := ∑ t ∈ range (wl e c a), wc e c a t*El h k (wo e c a+t) x
@[fun_prop] lemma Ef_t (h k e c a) : Trial (Ef h k e c a) := by unfold Ef; /-> ⊢ Trial fun x => ∑ t ∈ range (wl e c a), wc e c a t * El h k (wo e c a + t) x -/ fun_prop
def Hf (e c a : ℕ) (x : Space) : ℝ := Ef (hh e c) 0 e c a x+sb e c*Ef (hh e c) 1 e (1-c) a x
@[fun_prop] lemma Hf_t (e c a) : Trial (Hf e c a) := by unfold Hf; /-> ⊢ Trial fun x => Ef (hh e c) 0 e c a x + sb e c * Ef (hh e c) 1 e (1 - c) a x -/ fun_prop
lemma ip_sf {g} (hg : Trial g) (n c i) : ip (sf n c i) g = ∑ t ∈ range n, c t*ip (pm (i t)) g := ip_sl (fun _ => pm_tr _) hg _ _
lemma ip_Hf {g} (hg : Trial g) (e c a) : ip g (Hf e c a) = ∑ t ∈ range (wl e c a), wc e c a t*ip g (El (hh e c) 0 (wo e c a+t))+sb e c*∑ t ∈ range (wl e (1-c) a), wc e (1-c) a t*ip g (El (hh e c) 1 (wo e (1-c) a+t)) := by
  unfold Hf; rw [ip_ar (by fun_prop) (by fun_prop) hg, ip_mr]; unfold Ef; /-> ⊢ ((ip g fun x => ∑ t ∈ range (wl e c a), wc e c a t * El (hh e c) 0 (wo e c a + t) x) + sb e c * ip g fun x => ∑ t ∈ range (wl e (1 - c) a), wc e (1 - c) a t * El (hh e c) 1 (wo e (1 - c) a + t) x) = … -/ rw [ip_sr (fun _ => El_t ..) hg, ip_sr (fun _ => El_t ..) hg]
lemma SF_eq (G : Gr.Facts) (i p) : SF i p = ip (pm i) (fo p) := by
  rw [ip_c, fo, ip_sf (pm_tr i)]; /-> ⊢ SF i p = ∑ t ∈ range (flen p), fc p t * ip (pm (fi p t)) (pm i) -/ simp only [SF, GG_eq G, El2, ip_c (pm i)]
lemma SS_eq (G : Gr.Facts) (p q) : SS p q = ip (fo p) (fo q) := by
  simp only [SS, SF_eq G]; /-> ⊢ ∑ x ∈ range (flen p), fc p x * ip (pm (fi p x)) (fo q) = ip (fo p) (fo q) -/ exact (ip_sf (fo_tr q) ..).symm
def cb (z : ℕ → ℝ) (F : ℕ → Space → ℝ) (x : Space) : ℝ := ∑ a ∈ range (2*NF), z a*F a x
lemma cb_t (z) {F : ℕ → Space → ℝ} (h : ∀ a, Trial (F a)) : Trial (cb z F) := by unfold cb; /-> ⊢ Trial fun x => ∑ a ∈ range (2 * NF), z a * F a x -/ fun_prop
def Af (k : ℕ) (u : Space → ℝ) : ℝ := ∑ p ∈ range MO, ∑ q ∈ range MO, AA k p q*(ip (fo p) u*ip (fo q) u)
lemma quad_bi (n) (s : Finset ℕ) (X Y : ℕ → ℕ → ℝ) (z) : quad n (fun a b => ∑ p ∈ s, X p a*Y p b) z = ∑ p ∈ s, (∑ a ∈ range n, z a*X p a)*∑ a ∈ range n, z a*Y p a := by
  rw [quad_sum]; scon p hp; rw [sum_mul_sum, quad]; scon a ha; scon b hb; /-> p : ℕ;  hp : p ∈ s;  a : ℕ;  ha : a ∈ range n;  b : ℕ;  hb : b ∈ range n  ⊢ z a * (X p a * Y p b) * z b = z a * X p a * (z b * Y p b) -/ ring
lemma comp (G : Gr.Facts) (H : Ob.Facts) {e c} (he : e<3) (hc : c<2) {z : ℕ → ℝ} {u} (hu : Trial u) (hz : ∀ p<NF, z (c*NF+p) = ip (fo p) u) {χ} (hχ : χ = fun x => u x-cb z (Wf e c) x) :
    quad (2*NF) (Mc e c) z+1/0.999919*Af (hq (hh e c)) u+210*∑ j ∈ range 165, ip (fo (MO+j)) χ^2 ≤ 0.012*ip χ χ+2*ip χ (cb z (Hf e c))+ip (cb z (Wf e c)) (cb z (Hf e c)) := by
  have tw := cb_t z (Wf_t e c)
  --> tw : Trial (cb z (Wf e c))
  have tχ : Trial χ := by rw [hχ]; /-> ⊢ Trial fun x => u x - cb z (Wf e c) x -/ fun_prop
  have gc {k i} (h : k=2 ∨ i<NT) (a) : GC e c k i a = ip (El (hh e c) k i) (Hf e c a) := by
    have gs (c o l) : GS e c a o k i l = ∑ t ∈ range (wl e c a), wc e c a t*Numerics.GT o k i l (wo e c a+t) := by
      unfold GS; split_ifs with z; swap; /-> hz : ∀ p < NF, z✝ (c✝ * NF + p) = ip (fo p) u;  hχ : χ = fun x => u x - cb z✝ (Wf e c✝) x;  tw : Trial (cb z✝ (Wf e c✝));  z : ¬ZZ o k i l (wid e c a) = 0  ⊢ … = ∑ t ∈ range (wl e c a), wc e c a t * GT o k i l (wo e c a + t) -/ rfl
      --> hz : ∀ p < NF, z✝ (c✝ * NF + p) = ip (fo p) u;  hχ : χ = fun x => u x - cb z✝ (Wf e c✝) x
      --> tw : Trial (cb z✝ (Wf e c✝));  z : ZZ o k i l (wid e c a) = 0
      --> ⊢ 0 = ∑ t ∈ range (wl e c a), wc e c a t * GT o k i l (wo e c a + t)
      rw [ZZ, if_pos h] at z; split_ifs at z <;> try exact absurd z one_ne_zero
      --> h✝ : ¬((pa i + pa (wo4 (wid e c a)) + k + l) % 2 = 0 ∧ (pc i + pc (wo4 (wid e c a))) % 2 = 0)
      --> z : ∑ t ∈ range (wl4 (wid e c a)), |GT o k i l (wo4 (wid e c a) + t)| = 0
      rw [sum_eq_zero_iff_of_nonneg fun _ _ => abs_nonneg _] at z
      --> z : ∀ i_1 ∈ range (wl4 (wid e c a)), |GT o k i l (wo4 (wid e c a) + i_1)| = 0
      exact (sum_eq_zero fun t ht => mul_eq_zero_of_right _ (abs_eq_zero.1 (z t ht))).symm
    rw [GC, if_pos h, ip_Hf (El_t ..)]; /-> ⊢ GS e c a (hh e c) k i 0 + sb e c * GS e (1 - c) a (hh e c) k i 1 = ∑ t ∈ range (wl e c a), wc e c a t * ip (El (hh e c) k i) (El (hh e c) 0 (wo e c a + t)) + sb e c * ∑ t ∈ range (wl e (1 - c) a), wc e (1 - c) a t * ip (El (hh e c) k i) (El (hh e c) 1 (wo e (1 - c) a + t)) -/ simp only [gs, GT_eq G]
  have wh (a b) : WH e c a b = ip (Wf e c a) (Hf e c b) := by simp only [WH, gc (.inl rfl), El2, Wf, ip_sf (Hf_t ..)]
  have fh (p a) : FH e c p a = ip (fo p) (Hf e c a) := by simp only [FH, gc (.inl rfl), El2, fo, ip_sf (Hf_t ..)]
  have h2 (a b) (ha : a<2*NF) : HH e c a b = ip (Hf e c a) (Hf e c b) := by
    have := H.1 e he c hc a ha; have := H.1 e he (1-c) (by omega) a ha
    --> this✝ : wo e c a + wl e c a ≤ NT;  this : wo e (1 - c) a + wl e (1 - c) a ≤ NT
    rw [ip_c, ip_Hf (Hf_t ..), HH]; /-> ⊢ ∑ t ∈ range (wl e c a), wc e c a t * GC e c 0 (wo e c a + t) b + sb e c * ∑ t ∈ range (wl e (1 - c) a), wc e (1 - c) a t * GC e c 1 (wo e (1 - c) a + t) b = ∑ t ∈ range (wl e c a), wc e c a t * ip (Hf e c b) (El (hh e c) 0 (wo e c a + t)) + sb e c * ∑ t ∈ range (wl e (1 - c) a), wc e (1 - c) a t * ip (Hf e c b) (El (hh e c) 1 (wo e (1 - c) a + t)) -/ refine congrArg₂ _ ?_ (congrArg _ ?_) <;> (scon t ht; rw [mem_range] at ht; rw [gc (by omega), ip_c])
  obtain ⟨r,hr⟩ : ∃ r : ℕ → Space → ℝ, ∀ a, r a = fun x => Hf e c a x-∑ p ∈ range NF, YY e c p a*fo p x := ⟨_, fun _ => rfl⟩
  have tr (a) : Trial (r a) := by rw [hr]; /-> ⊢ Trial fun x => Hf e c a x - ∑ p ∈ range NF, YY e c p a * fo p x -/ fun_prop
  have ir {g} (hg : Trial g) (a) : ip g (r a) = ip g (Hf e c a)-∑ p ∈ range NF, YY e c p a*ip g (fo p) := by
    rw [hr, ip_br (by fun_prop) (by fun_prop) hg, ip_sr fo_tr hg]
  have rr : quad (2*NF) (RR e c) z = ip (cb z r) (cb z r) := by
    refine .trans ?_ (ip_ss tr tr _ _).symm; unfold quad; scon a ha; scon b hb; congr 2
    --> a : ℕ;  ha : a ∈ range (2 * NF);  b : ℕ;  hb : b ∈ range (2 * NF)
    --> ⊢ RR e c a b = (fun i j => ip (r i) (r j)) a b
    beta_reduce; rw [ip_c, ir (tr b)]; /-> ⊢ RR e c a b = ip (r b) (Hf e c a) - ∑ p ∈ range NF, YY e c p a * ip (r b) (fo p) -/ simp only [ip_c (r b), ir (Hf_t ..), ir (fo_tr _), RR, FR, h2 a b (mem_range.1 ha), fh, SS_eq G, ip_c _ (Hf e c a)]
  have I {p} (hp : p<NF) : ∑ a ∈ range (2*NF), z a*In c p a = ip (fo p) u := by
    have : c*NF+p<2*NF := by nlinarith
    simp [In, this, hz p hp]
  have E {p} (hp : p<NF) : ∑ a ∈ range (2*NF), z a*EE e c p a = ip (fo p) χ := by
    rw [hχ, ip_br hu tw (fo_tr p), ← I hp, ip_c]; unfold cb; rw [ip_sl (Wf_t e c) (fo_tr p)]
    --> ⊢ … = ∑ a ∈ range (2 * NF), z a * In c p a - ∑ i ∈ range (2 * NF), z i * ip (Wf e c i) (fo p)
    simp only [EE, mul_sub, sum_sub_distrib, SF_eq G, Wf, ip_sf (fo_tr p)]
  have nf : NF = MO+165 := rfl
  have q1 : quad (2*NF) (WH e c) z = ip (cb z (Wf e c)) (cb z (Hf e c)) := by
    rw [funext₂ wh]; /-> ⊢ quad (2 * NF) (fun a b => ip (Wf e c a) (Hf e c b)) z = ip (cb z (Wf e c)) (cb z (Hf e c)) -/ exact (ip_ss (Wf_t e c) (Hf_t e c) _ _).symm
  have q2 : quad (2*NF) (fun a b => ∑ p ∈ range NF, YY e c p a*EE e c p b) z = ip χ (cb z (Hf e c))-ip χ (cb z r) := by
    unfold cb; rw [quad_bi, ip_sr tr tχ, ip_sr (Hf_t e c) tχ]; simp only [ir tχ, mul_sub, sum_sub_distrib, sub_sub_cancel]
    --> ⊢ ∑ p ∈ range NF, (∑ a ∈ range (2 * NF), z a * YY e c p a) * ∑ a ∈ range (2 * NF), z a * EE e c p a = ∑ x ∈ range (2 * NF), z x * ∑ p ∈ range NF, YY e c p x * ip χ (fo p)
    simp only [mul_sum _ _ (z _)]; rw [sum_comm]; scon p hp; rw [E (mem_range.1 hp), sum_mul, ip_c]; /-> p : ℕ;  hp : p ∈ range NF  ⊢ ∑ i ∈ range (2 * NF), z i * YY e c p i * ip χ (fo p) = ∑ x ∈ range (2 * NF), z x * (YY e c p x * ip χ (fo p)) -/ simp only [mul_assoc]
  have q3 : quad (2*NF) (fun a b => ∑ p ∈ range 165, EE e c (MO+p) a*EE e c (MO+p) b) z = ∑ j ∈ range 165, ip (fo (MO+j)) χ^2 := by
    rw [quad_bi]; scon p hp; rw [mem_range] at hp; /-> p : ℕ;  hp : p < 165  ⊢ (∑ a ∈ range (2 * NF), z a * EE e c (MO + p) a) * ∑ a ∈ range (2 * NF), z a * EE e c (MO + p) a = ip (fo (MO + p)) χ ^ 2 -/ rw [E (by omega), sq]
  have q4 : quad (2*NF) (fun a b => ∑ p ∈ range MO, In c p a*AI e c p b) z = Af (hq (hh e c)) u := by
    rw [quad_bi, Af]; scon p hp; rw [mem_range] at hp; rw [I (by omega)]; simp only [AI, mul_sum]; rw [sum_comm]; scon q hq
    --> p : ℕ;  hp : p < MO;  q : ℕ;  hq : q ∈ range MO
    --> ⊢ ∑ x ∈ range (2 * NF), ip (fo p) u * (z x * (AA (Numerics.hq (hh e c)) p q * In c q x)) = AA (Numerics.hq (hh e c)) p q * (ip (fo p) u * ip (fo q) u)
    rw [mem_range] at hq; rw [← I (p := q) (by omega)]; simp only [mul_sum]; scon a ha; /-> hq : q < MO;  a : ℕ;  ha : a ∈ range (2 * NF)  ⊢ ip (fo p) u * (z a * (AA (Numerics.hq (hh e c)) p q * In c q a)) = AA (Numerics.hq (hh e c)) p q * (ip (fo p) u * (z a * In c q a)) -/ ring
  have s := ip_0 fun x => 0.012*χ x+cb z r x
  --> s : 0 ≤ ip (fun x => 12e-3 * χ x + cb z r x) fun x => 12e-3 * χ x + cb z r x
  have := cb_t z tr
  --> this : Trial (cb z r)
  simp (disch := fun_prop) only [ip_al, ip_ar, ip_ml, ip_mr] at s; rw [ip_c (cb z r) χ] at s
  --> s : 0 ≤ 12e-3 * (12e-3 * ip χ χ + ip χ (cb z r)) + (12e-3 * ip χ (cb z r) + ip (cb z r) (cb z r))
  unfold Mc; simp only [quad_sub, quad_add, quad_mul]; rw [q1, q2, q3, q4, rr]; /-> ⊢ ip (cb z (Wf e c)) (cb z (Hf e c)) + 2 * (ip χ (cb z (Hf e c)) - ip χ (cb z r)) - … - 1 / 12e-3 * ip (cb z r) (cb z r) - 1 / 0.999919 * Af (hq (hh e c)) u + 1 / 0.999919 * Af (hq (hh e c)) u + 210 * ∑ j ∈ range 165, ip (fo (MO + j)) χ ^ 2 ≤ … -/ linarith
def QQ (e : ℕ) (u v : Space → ℝ) : ℝ := form₁ (Po (hh e 0)) u u+form₁ (Po (hh e 1)) v v+2*rb e*ip u (Dv v)
lemma QQ_eq (e) {u v : Space → ℝ} (hu : Trial u) (hv : Trial v) (du : Differentiable ℝ u) (s : ℝ) : QQ e u v =
    ∫ x, gradSq u x/2+gradSq v x/2+Po (hh e 0) x*u x^2+Po (hh e 1) x*v x^2+rb e*((2-s)*(u x*Dv v x)-s*(v x*Dv u x)) := by
  have := Dv_anti hu hv du
  --> this : ip u (Dv v) = -ip v (Dv u)
  rw [QQ, form₁_self (by fun_prop) hu, form₁_self (by fun_prop) hv]; ilin; unfold ip at *; rw [this]; /-> this : ∫ (x : Space), u x * Dv v x = -∫ (x : Space), v x * Dv u x  ⊢ (long) -/ ring
lemma dtau (x : ℝ) : x/0.999919 = x*(1000000/999919) := by norm_num; /-> ⊢ x / (999919 / 1000000) = x * (1000000 / 999919) -/ ring
lemma QQ_tail (P : Pw.Facts) {e} (he : e<3) {u v : Space → ℝ} (hu : Trial u) (hv : Trial v) (du : Differentiable ℝ u) :
    (∫ x, TD u x)+(∫ x, TD v x)+0.012*(ip u u+ip v v) ≤ QQ e u v := by
  have i {f} (h : Trial f) : Integrable (TD f) := by unfold TD td; /-> ⊢ Integrable (fun x => 4 / 6 * (0.47 * (ga 9e-3 0 x * gradSq f x) + (56e-3 - 6 / 0.999919 * gv kU 0 x) * f x ^ 2) + 1 / 6 * (0.47 * (ga 9e-3 2.507 x * gradSq f x) + (56e-3 - 6 / 0.999919 * gv kU 2.507 x) * f x ^ 2) + 1 / 6 * (0.47 * (ga 9e-3 (-2.507) x * gradSq f x) + (56e-3 - 6 / 0.999919 * gv kU (-2.507) x) * f x ^ 2)) volume -/ fun_prop
  have i1 := i hu; have i2 := i hv; clear i
  --> i1 : Integrable (TD u) volume;  i2 : Integrable (TD v) volume
  rw [QQ_eq e hu hv du (if e=2 then 0 else 1)]
  --> ⊢ … ≤ ∫ (x : Space), gradSq u x / 2 + gradSq v x / 2 + Po (hh e 0) x * u x ^ 2 + Po (hh e 1) x * v x ^ 2 + rb e * ((2 - if e = 2 then 0 else 1) * (u x * Dv v x) - (if e = 2 then 0 else 1) * (v x * Dv u x))
  generalize hs : (if e=2 then (0:ℝ) else 1) = s
  --> s : ℝ;  hs : (if e = 2 then 0 else 1) = s
  --> ⊢ … ≤ ∫ (x : Space), … + rb e * ((2 - s) * (u x * Dv v x) - s * (v x * Dv u x))
  refine le_trans (b := ∫ x, TD u x+TD v x+0.012*(u x*u x+v x*v x)) (by ilin; rfl) (integral_mono_ae (by fun_prop) (by fun_prop) ?_)
  --> ⊢ (fun x => TD u x + TD v x + 12e-3 * (u x * u x + v x * v x)) ≤ᵐ[volume] fun x => …
  filter_upwards [ae_r (ce 0), ae_r (ce 2.507), ae_r (ce (-2.507))] with x h0 h1 h2
  --> x : Space;  h0 : 0 < ‖x - ce 0‖;  h1 : 0 < ‖x - ce 2.507‖;  h2 : 0 < ‖x - ce (-2.507)‖
  --> ⊢ TD u x + TD v x + 12e-3 * (u x * u x + v x * v x) ≤ gradSq u x / 2 + gradSq v x / 2 + Po (hh e 0) x * u x ^ 2 + Po (hh e 1) x * v x ^ 2 + rb e * ((2 - s) * (u x * Dv v x) - s * (v x * Dv u x))
  have W := pw P h0; rw [ce0, sub_zero] at W; subst hs
  --> W : PW ‖x‖
  --> ⊢ … ≤ … + rb e * ((2 - if e = 2 then 0 else 1) * (u x * Dv v x) - (if e = 2 then 0 else 1) * (v x * Dv u x))
  have z := mul_nonneg W.e (show 0≤ u x^2+v x^2 by positivity)
  --> z : 0 ≤ eb 0 (‖x‖ ^ 2) * (u x ^ 2 + v x ^ 2)
  have m (B hB) := And.intro (mk_ge (y := 0) (B := B) (by norm_num) hB u v x) (And.intro (mk_ge (y := 2.507) (B := B) (by norm_num) hB u v x) (mk_ge (y := -2.507) (B := B) (by norm_num) hB u v x))
  --> m : ∀ (B : ℝ), B ^ 2 ≤ 68e-4 ^ 2 → 0.47 * (ga 9e-3 0 x * gradSq u x) + 0.47 * (ga 9e-3 0 x * gradSq v x) ≤ mk B u v x + 8e-3 * (u x ^ 2 + v x ^ 2) ∧ 0.47 * (ga 9e-3 2.507 x * gradSq u x) + 0.47 * (ga 9e-3 2.507 x * gradSq v x) ≤ mk B u v x + 8e-3 * (u x ^ 2 + v x ^ 2) ∧ 0.47 * (ga 9e-3 (-2.507) x * gradSq u x) + 0.47 * (ga 9e-3 (-2.507) x * gradSq v x) ≤ mk B u v x + 8e-3 * (u x ^ 2 + v x ^ 2)
  unfold mk at m
  have := sq_nonneg (u x); have := sq_nonneg (v x); have := mul_le_mul_of_nonneg_right W.i (sq_nonneg (u x))
  --> this✝¹ : 0 ≤ u x ^ 2;  this✝ : 0 ≤ v x ^ 2;  this : pv 3 ^ 2 * u x ^ 2 ≤ 5e-3 * u x ^ 2
  interval_cases e <;> simp [dtau, TD, td, Po, Vg_eq, hh, hq, hc0, hc1, hc2, qp, rb, g3]
  --> he : 0 < 3  ⊢ (long)
  · obtain ⟨a,b,c⟩ := m 0 (by norm_num); linarith
  --> he : 1 < 3  ⊢ (long)
  · obtain ⟨a,b,c⟩ := m 0.0068 le_rfl; linarith
  --> he : 2 < 3  ⊢ (long)
  · have a := as_ge P _ (pv 3) u v h0; have b := as_ge P _ (pv 3) u v h1; have c := as_ge P _ (pv 3) u v h2
    --> a : 0.47 * (ga 9e-3 0 x * gradSq u x) + 0.47 * (ga 9e-3 0 x * gradSq v x) ≤ gradSq u x / 2 + gradSq v x / 2 + pv 3 * u x * (x.ofLp 0 * pd (unit 1) v x - (x.ofLp 1 - 0) * pd (unit 0) v x) + pv 3 ^ 2 / 2 * (76.7 + ‖x - ce 0‖ ^ 2) * u x ^ 2
    --> b : 0.47 * (ga 9e-3 2.507 x * gradSq u x) + 0.47 * (ga 9e-3 2.507 x * gradSq v x) ≤ gradSq u x / 2 + gradSq v x / 2 + pv 3 * u x * (x.ofLp 0 * pd (unit 1) v x - (x.ofLp 1 - 2.507) * pd (unit 0) v x) + pv 3 ^ 2 / 2 * (76.7 + ‖x - ce 2.507‖ ^ 2) * u x ^ 2
    --> c : 0.47 * (ga 9e-3 (-2.507) x * gradSq u x) + 0.47 * (ga 9e-3 (-2.507) x * gradSq v x) ≤ gradSq u x / 2 + gradSq v x / 2 + pv 3 * u x * (x.ofLp 0 * pd (unit 1) v x - (x.ofLp 1 - -2.507) * pd (unit 0) v x) + pv 3 ^ 2 / 2 * (76.7 + ‖x - ce (-2.507)‖ ^ 2) * u x ^ 2
    --> ⊢ (long)
    rw [dsq] at a b c; unfold Dv; clear m
    --> a : … ≤ … + pv 3 ^ 2 / 2 * (76.7 + (x.ofLp 0 ^ 2 + (x.ofLp 1 - 0) ^ 2 + x.ofLp 2 ^ 2)) * u x ^ 2
    --> b : … ≤ … + pv 3 ^ 2 / 2 * (76.7 + (x.ofLp 0 ^ 2 + (x.ofLp 1 - 2.507) ^ 2 + x.ofLp 2 ^ 2)) * u x ^ 2
    --> c : … ≤ … + pv 3 ^ 2 / 2 * (76.7 + (x.ofLp 0 ^ 2 + (x.ofLp 1 - -2.507) ^ 2 + x.ofLp 2 ^ 2)) * u x ^ 2
    --> ⊢ (long)
    linarith [mul_nonneg W.f (sq_nonneg (u x)), sq_nonneg (pv 3*u x)]
lemma Dv_sum {F : ℕ → Space → ℝ} (h : ∀ a, Differentiable ℝ (F a)) (s : Finset ℕ) (z : ℕ → ℝ) : Dv (fun x => ∑ a ∈ s, z a*F a x) = fun x => ∑ a ∈ s, z a*Dv (F a) x := by
  ext x; simp (disch := (intros; fun_prop)) only [Dv, pd_sum, pd_const_mul]
  --> x : Space
  --> ⊢ (x.ofLp 0 * ∑ x_1 ∈ s, z x_1 * pd (unit 1) (F x_1) x - x.ofLp 1 * ∑ x_1 ∈ s, z x_1 * pd (unit 0) (F x_1) x) / 2 = ∑ a ∈ s, z a * ((x.ofLp 0 * pd (unit 1) (F a) x - x.ofLp 1 * pd (unit 0) (F a) x) / 2)
  simp only [mul_sum, ← sum_sub_distrib, sum_div]; scon a ha; /-> a : ℕ;  ha : a ∈ s  ⊢ (x.ofLp 0 * (z a * pd (unit 1) (F a) x) - x.ofLp 1 * (z a * pd (unit 0) (F a) x)) / 2 = … -/ ring
lemma weak (e c z) {f} (hf : Trial f) : ip f (cb z (Hf e c)) = form₁ (Po (hh e c)) f (cb z (Wf e c))+sb e c*ip f (Dv (cb z (Wf e (1-c)))) := by
  have d (a) : Dv (Wf e (1-c) a) = Ef (hh e c) 1 e (1-c) a := by unfold Ef Wf sf; simp only [El1]; /-> ⊢ (Dv fun x => ∑ x_1 ∈ range (wl e (1 - c) a), wc e (1 - c) a x_1 * pm (wo e (1 - c) a + x_1) x) = fun x => ∑ x_1 ∈ range (wl e (1 - c) a), wc e (1 - c) a x_1 * Dv (pm (wo e (1 - c) a + x_1)) x -/ exact Dv_sum (fun t => pm_df (wo e (1-c) a+t)) _ _
  unfold cb; rw [Dv_sum (Wf_d _ _)]; simp only [d]
  --> ⊢ (ip f fun x => ∑ a ∈ range (2 * NF), z a * Hf e c a x) = (form₁ (Po (hh e c)) f fun x => ∑ a ∈ range (2 * NF), z a * Wf e c a x) + sb e c * ip f fun x => ∑ x_1 ∈ range (2 * NF), z x_1 * Ef (hh e c) 1 e (1 - c) x_1 x
  rw [ip_sr (Hf_t e c) hf, ip_sr (Ef_t _ _ _ _) hf, form₁_comm, form₁_sum (by fun_prop) _ _ (fun _ _ => Wf_t ..) hf, mul_sum, ← sum_add_distrib]; scon a ha
  --> a : ℕ;  ha : a ∈ range (2 * NF)
  --> ⊢ z a * ip f (Hf e c a) = z a * form₁ (Po (hh e c)) (Wf e c a) f + sb e c * (z a * ip f (Ef (hh e c) 1 e (1 - c) a))
  unfold Wf sf Ef; rw [ip_Hf hf, ip_sr (fun _ => El_t ..) hf, form₁_sum (by fun_prop) _ _ (fun _ _ => pm_tr _) hf]
  --> ⊢ z a * (∑ t ∈ range (wl e c a), wc e c a t * ip f (El (hh e c) 0 (wo e c a + t)) + sb e c * ∑ t ∈ range (wl e (1 - c) a), wc e (1 - c) a t * ip f (El (hh e c) 1 (wo e (1 - c) a + t))) = z a * ∑ i ∈ range (wl e c a), wc e c a i * form₁ (Po (hh e c)) (pm (wo e c a + i)) f + sb e c * (z a * ∑ i ∈ range (wl e (1 - c) a), wc e (1 - c) a i * ip f (El (hh e c) 1 (wo e (1 - c) a + i)))
  simp only [form₁_comm (φ := pm _), El0 _ _ hf]; /-> ⊢ … = z a * ∑ t ∈ range (wl e c a), wc e c a t * ip f (El (hh e c) 0 (wo e c a + t)) + sb e c * (z a * ∑ t ∈ range (wl e (1 - c) a), wc e (1 - c) a t * ip f (El (hh e c) 1 (wo e (1 - c) a + t))) -/ ring
lemma onebody (P : Pw.Facts) (T : Ta.Facts) (G : Gr.Facts) (H : Ob.Facts) {e} (he : e<3) {u v : Space → ℝ} (hu : Trial u) (hv : Trial v) (du : Differentiable ℝ u) (dv : Differentiable ℝ v) :
    Af (hq (hh e 0)) u+Af (hq (hh e 1)) v ≤ 0.999919*QQ e u v := by
  let z := fun a => if a<NF then ip (fo a) u else ip (fo (a-NF)) v
  have tw (c) := cb_t z (Wf_t e c)
  --> tw : ∀ (c : ℕ), Trial (cb z (Wf e c))
  have dw (c) : Differentiable ℝ (cb z (Wf e c)) := by unfold cb; /-> ⊢ Differentiable ℝ fun x => ∑ a ∈ range (2 * NF), z a * Wf e c a x -/ fun_prop
  have sp {u} (hu : Trial u) (du : Differentiable ℝ u) (c) : ∃ χ, (χ = fun x => u x-cb z (Wf e c) x) ∧ Trial χ ∧ Differentiable ℝ χ ∧ u = fun x => χ x+cb z (Wf e c) x :=
    ⟨_, rfl, by fun_prop, du.sub (dw c), by simp⟩
  obtain ⟨f,ef,tf,df,e0⟩ := sp hu du 0
  --> f : Space → ℝ;  ef : f = fun x => u x - cb z (Wf e 0) x;  tf : Trial f;  df : Differentiable ℝ f
  --> e0 : u = fun x => f x + cb z (Wf e 0) x
  obtain ⟨g,eg,tg,dg,e1⟩ := sp hv dv 1
  --> g : Space → ℝ;  eg : g = fun x => v x - cb z (Wf e 1) x;  tg : Trial g;  dg : Differentiable ℝ g
  --> e1 : v = fun x => g x + cb z (Wf e 1) x
  have a := comp G H he (c := 0) (z := z) (by simp) hu (fun p h => by simp [z, h]) ef
  --> a : quad (2 * NF) (Mc e 0) z + 1 / 0.999919 * Af (hq (hh e 0)) u + 210 * ∑ j ∈ range 165, ip (fo (MO + j)) f ^ 2 ≤ 12e-3 * ip f f + 2 * ip f (cb z (Hf e 0)) + ip (cb z (Wf e 0)) (cb z (Hf e 0))
  have b := comp G H he (c := 1) (z := z) (by simp) hv (fun p h => by simp [z]) eg
  --> b : quad (2 * NF) (Mc e 1) z + 1 / 0.999919 * Af (hq (hh e 1)) v + 210 * ∑ j ∈ range 165, ip (fo (MO + j)) g ^ 2 ≤ 12e-3 * ip g g + 2 * ip g (cb z (Hf e 1)) + ip (cb z (Wf e 1)) (cb z (Hf e 1))
  have p : 0 ≤ quad _ (fun a b => Mc e 0 a b+Mc e 1 a b) z := H.2.1 e he z
  --> p : 0 ≤ quad (2 * NF) (fun a b => Mc e 0 a b + Mc e 1 a b) z
  rw [quad_add] at p; rw [weak _ _ _ tf, weak _ _ _ (tw _)] at a; rw [weak _ _ _ tg, weak _ _ _ (tw _)] at b
  --> a : … ≤ 12e-3 * ip f f + 2 * (form₁ (Po (hh e 0)) f (cb z (Wf e 0)) + sb e 0 * ip f (Dv (cb z (Wf e (1 - 0))))) + (form₁ (Po (hh e 0)) (cb z (Wf e 0)) (cb z (Wf e 0)) + sb e 0 * ip (cb z (Wf e 0)) (Dv (cb z (Wf e (1 - 0)))))
  --> b : … ≤ 12e-3 * ip g g + 2 * (form₁ (Po (hh e 1)) g (cb z (Wf e 1)) + sb e 1 * ip g (Dv (cb z (Wf e (1 - 1))))) + (form₁ (Po (hh e 1)) (cb z (Wf e 1)) (cb z (Wf e 1)) + sb e 1 * ip (cb z (Wf e 1)) (Dv (cb z (Wf e (1 - 1)))))
  --> p : 0 ≤ quad (2 * NF) (Mc e 0) z + quad (2 * NF) (Mc e 1) z
  simp only [sb, if_true, one_ne_zero, if_false, Nat.sub_zero, Nat.sub_self] at a b
  --> a : … ≤ 12e-3 * ip f f + 2 * (… + rb e * ip f (Dv (cb z (Wf e 1)))) + (… + rb e * ip (cb z (Wf e 0)) (Dv (cb z (Wf e 1))))
  --> b : … ≤ 12e-3 * ip g g + 2 * (… + -rb e * ip g (Dv (cb z (Wf e 0)))) + (… + -rb e * ip (cb z (Wf e 1)) (Dv (cb z (Wf e 0))))
  have t0 := tw 0; have t1 := tw 1; have d1 := dw 1
  --> t0 : Trial (cb z (Wf e 0));  t1 : Trial (cb z (Wf e 1));  d1 : Differentiable ℝ (cb z (Wf e 1))
  clear_value z; clear tw dw sp ef eg
  generalize cb z (Wf e 0) = w at *; generalize cb z (Wf e 1) = y at *
  --> w : Space → ℝ;  e0 : u = fun x => f x + w x;  t0 : Trial w;  y : Space → ℝ
  --> e1 : v = fun x => g x + y x;  t1 : Trial y;  d1 : Differentiable ℝ y
  --> a : … ≤ 12e-3 * ip f f + 2 * (form₁ (Po (hh e 0)) f w + rb e * ip f (Dv y)) + (form₁ (Po (hh e 0)) w w + rb e * ip w (Dv y))
  --> b : … ≤ 12e-3 * ip g g + 2 * (form₁ (Po (hh e 1)) g y + -rb e * ip g (Dv w)) + (form₁ (Po (hh e 1)) y y + -rb e * ip y (Dv w))
  have F (h) {f w} (a : Trial f) (b : Trial w) : form₁ (Po h) (fun x => f x+w x) (fun x => f x+w x) = form₁ (Po h) f f+2*form₁ (Po h) f w+form₁ (Po h) w w := by
    have W : Weight (Po h) := by fun_prop
    rw [form₁_add W a b (by fun_prop), form₁_comm (φ := f), form₁_comm (φ := w), form₁_add W a b a, form₁_add W a b b, form₁_comm (φ := w) (ψ := f)]; /-> ⊢ form₁ (Po h) f f + form₁ (Po h) f w + (form₁ (Po h) f w + form₁ (Po h) w w) = … -/ ring
  have D : ip u (Dv v) = ip f (Dv g)+ip f (Dv y)+ip w (Dv g)+ip w (Dv y) := by
    have k (x) : u x*Dv v x = f x*Dv g x+f x*Dv y x+w x*Dv g x+w x*Dv y x := by
      rw [e0, e1]; simp only [Dv, pd_add (dg x) (d1 x)]; /-> ⊢ (f x + w x) * ((x.ofLp 0 * (pd (unit 1) g x + pd (unit 1) y x) - x.ofLp 1 * (pd (unit 0) g x + pd (unit 0) y x)) / 2) = f x * ((x.ofLp 0 * pd (unit 1) g x - x.ofLp 1 * pd (unit 0) g x) / 2) + f x * ((x.ofLp 0 * pd (unit 1) y x - x.ofLp 1 * pd (unit 0) y x) / 2) + w x * ((x.ofLp 0 * pd (unit 1) g x - x.ofLp 1 * pd (unit 0) g x) / 2) + w x * ((x.ofLp 0 * pd (unit 1) y x - x.ofLp 1 * pd (unit 0) y x) / 2) -/ ring
    simp only [ip, k]; /-> ⊢ ∫ (x : Space), f x * Dv g x + f x * Dv y x + w x * Dv g x + w x * Dv y x = (((∫ (x : Space), f x * Dv g x) + ∫ (x : Space), f x * Dv y x) + ∫ (x : Space), w x * Dv g x) + ∫ (x : Space), w x * Dv y x -/ ilin
  have Q := QQ_tail P he tf tg df
  --> Q : ((∫ (x : Space), TD f x) + ∫ (x : Space), TD g x) + 12e-3 * (ip f f + ip g g) ≤ QQ e f g
  have F0 := F (hh e 0) tf t0; have F1 := F (hh e 1) tg t1; rw [← e0] at F0; rw [← e1] at F1
  --> F0 : form₁ (Po (hh e 0)) u u = form₁ (Po (hh e 0)) f f + 2 * form₁ (Po (hh e 0)) f w + form₁ (Po (hh e 0)) w w
  --> F1 : form₁ (Po (hh e 1)) v v = form₁ (Po (hh e 1)) g g + 2 * form₁ (Po (hh e 1)) g y + form₁ (Po (hh e 1)) y y
  rw [Dv_anti tg t0 dg, Dv_anti t1 t0 d1] at b
  --> b : … ≤ 12e-3 * ip g g + 2 * (form₁ (Po (hh e 1)) g y + -rb e * -ip w (Dv g)) + (form₁ (Po (hh e 1)) y y + -rb e * -ip w (Dv y))
  unfold QQ at *; rw [D, F0, F1]; /-> Q : … ≤ form₁ (Po (hh e 0)) f f + form₁ (Po (hh e 1)) g g + 2 * rb e * ip f (Dv g)  ⊢ … ≤ 0.999919 * (form₁ (Po (hh e 0)) f f + 2 * form₁ (Po (hh e 0)) f w + form₁ (Po (hh e 0)) w w + (form₁ (Po (hh e 1)) g g + 2 * form₁ (Po (hh e 1)) g y + form₁ (Po (hh e 1)) y y) + 2 * rb e * (ip f (Dv g) + ip f (Dv y) + ip w (Dv g) + ip w (Dv y))) -/ linarith [tail P T tf df, tail P T tg dg]
end BH
end
end

-- Module So
def So.Facts : Prop :=
  (∀ «p» : ℕ, «p» < Numerics.«MO» → (∀ «q» : ℕ, «q» < Numerics.«MO» → (((Numerics.«blk» «p» «q») < (8 : ℕ)) ∧ (((Numerics.«pl» «p» «q») < (Numerics.«nb» (Numerics.«blk» «p» «q»))) ∧ (((Numerics.«bP» (Numerics.«blk» «p» «q») (Numerics.«pl» «p» «q»)) = «p») ∧ ((Numerics.«bQ» … (the rest restates the numerics in Lean)
section
noncomputable section
namespace BH
open QM Numerics Finset
local notation "⟪" a ", " b "⟫" => inner ℝ a b
def S2 (f : ℕ → ℕ → ℝ) : ℝ := ∑ p ∈ range MO, ∑ q ∈ range MO, f p q
def S4 (f : ℕ → ℕ → ℕ → ℕ → ℝ) : ℝ := S2 fun p q => S2 (f p q)
lemma s12 (f : ℕ → ℕ → ℕ → ℕ → ℝ) : S4 f = S4 fun p q r s => f q p r s := by unfold S4 S2; /-> ⊢ ∑ p ∈ range MO, ∑ q ∈ range MO, (fun p q => ∑ p_1 ∈ range MO, ∑ q_1 ∈ range MO, f p q p_1 q_1) p q = ∑ p ∈ range MO, ∑ q ∈ range MO, (fun p q => ∑ p_1 ∈ range MO, ∑ q_1 ∈ range MO, (fun p q r s => f q p r s) p q p_1 q_1) p q -/ exact sum_comm
lemma s23 (f : ℕ → ℕ → ℕ → ℕ → ℝ) : S4 f = S4 fun p q r s => f p r q s := by unfold S4 S2; /-> ⊢ ∑ p ∈ range MO, ∑ q ∈ range MO, (fun p q => ∑ p_1 ∈ range MO, ∑ q_1 ∈ range MO, f p q p_1 q_1) p q = ∑ p ∈ range MO, ∑ q ∈ range MO, (fun p q => ∑ p_1 ∈ range MO, ∑ q_1 ∈ range MO, (fun p q r s => f p r q s) p q p_1 q_1) p q -/ exact sum_congr rfl fun _ _ => sum_comm
lemma s34 (f : ℕ → ℕ → ℕ → ℕ → ℝ) : S4 f = S4 fun p q r s => f p q s r := by unfold S4 S2; /-> ⊢ ∑ p ∈ range MO, ∑ q ∈ range MO, (fun p q => ∑ p_1 ∈ range MO, ∑ q_1 ∈ range MO, f p q p_1 q_1) p q = ∑ p ∈ range MO, ∑ q ∈ range MO, (fun p q => ∑ p_1 ∈ range MO, ∑ q_1 ∈ range MO, (fun p q r s => f p q s r) p q p_1 q_1) p q -/ exact sum_congr rfl fun _ _ => sum_congr rfl fun _ _ => sum_comm
lemma sT (f) : S4 f = S4 fun p q r s => f r s p q := by rw [s23, s12, s34, s23]
lemma S2a (f g : ℕ → ℕ → ℝ) : S2 (fun p q => f p q+g p q) = S2 f+S2 g := by simp only [S2, sum_add_distrib]
lemma S2b (f g : ℕ → ℕ → ℝ) : S2 (fun p q => f p q-g p q) = S2 f-S2 g := by simp only [S2, sum_sub_distrib]
lemma S2m (c : ℝ) (g : ℕ → ℕ → ℝ) : S2 (fun p q => c*g p q) = c*S2 g := by simp only [S2, mul_sum]
lemma S4a (f g : ℕ → ℕ → ℕ → ℕ → ℝ) : S4 (fun p q r s => f p q r s+g p q r s) = S4 f+S4 g := by simp only [S4, S2a]
lemma S4b (f g : ℕ → ℕ → ℕ → ℕ → ℝ) : S4 (fun p q r s => f p q r s-g p q r s) = S4 f-S4 g := by simp only [S4, S2b]
lemma S4m (c : ℝ) (g : ℕ → ℕ → ℕ → ℕ → ℝ) : S4 (fun p q r s => c*g p q r s) = c*S4 g := by simp only [S4, S2m]
lemma S2c {f g} (h : ∀ p<MO, ∀ q<MO, f p q = g p q) : S2 f = S2 g := sum_congr rfl fun p hp => sum_congr rfl fun q hq => h p (mem_range.1 hp) q (mem_range.1 hq)
lemma S4c {f g} (h : ∀ p q r s, f p q r s = g p q r s) : S4 f = S4 g := by congr 1; ext; /-> x✝³ x✝² x✝¹ x✝ : ℕ  ⊢ f x✝³ x✝² x✝¹ x✝ = g x✝³ x✝² x✝¹ x✝ -/ apply h
lemma dl_c (p q) : dl p q = dl q p := by simp [dl, eq_comm]
lemma S4d (X : ℕ → ℕ → ℕ → ℕ → ℝ) (g : ℕ → ℕ → ℝ) : S4 (fun p q r s => X p q r s*(dl q s*g p r)) = S2 fun p r => (∑ q ∈ range MO, X p q r q)*g p r := by
  rw [s23]; refine S2c fun p _ r _ => ?_; rw [sum_mul, S2]; scon q hq; /-> p : ℕ;  x✝¹ : p < MO;  r : ℕ;  x✝ : r < MO;  q : ℕ;  hq : q ∈ range MO  ⊢ ∑ q_1 ∈ range MO, (fun p q r s => X p r q s * (dl r s * g p q)) p r q q_1 = X p q r q * g p r -/ simp [dl, mem_range.1 hq]
lemma S2d (X : ℕ → ℕ → ℝ) : S2 (fun p r => X p r*dl p r) = ∑ p ∈ range MO, X p p := by
  unfold S2; scon p hp; /-> p : ℕ;  hp : p ∈ range MO  ⊢ ∑ q ∈ range MO, (fun p r => X p r * dl p r) p q = X p p -/ simp [dl, mem_range.1 hp]
lemma XX_pos (e j) (v : ℕ → ℕ → Fock) : 0 ≤ S4 fun p q r s => XX e j p q r s*⟪v p q, v r s⟫ := by
  let L := fun b k p q => if lb j p q = b then ld (lo e j b+k) (lp j p q)*lsc e j b (lp j p q) else 0
  have x (p q r s) : XX e j p q r s = ∑ b ∈ range 8, ∑ k ∈ range (lr e j b), L b k p q*L b k r s := by
    have c (b a c) : LG e j b a c = ∑ k ∈ range (lr e j b), ld (lo e j b+k) a*lsc e j b a*(ld (lo e j b+k) c*lsc e j b c) := by simp only [LG, sum_mul]; scon k hk; /-> k : ℕ;  hk : k ∈ range (lr e j b)  ⊢ ld (lo e j b + k) a * ld (lo e j b + k) c * lsc e j b a * lsc e j b c = … -/ ring
    have t (b a c') : (if j=2 then LQ e b a c' else if c'≤ a then Numerics.LT e j b a c' else Numerics.LT e j b c' a) = LG e j b a c' := by
      unfold Numerics.LT LQ; split_ifs with h; rw [h]; rfl; (rw [c, c]; scon k hk; ring); /-> h : ¬j = 2;  h✝¹ : ¬c' ≤ a;  h✝ : ¬a ≤ c'  ⊢ 0 = LG e j b a c' -/ omega
    simp only [XX, t, L, ite_mul, zero_mul, sum_ite_irrel, sum_const_zero, sum_ite_eq, mem_range]
    --> ⊢ (if lb j p q < 8 ∧ lb j r s = lb j p q then LG e j (lb j p q) (Numerics.lp j p q) (Numerics.lp j r s) else 0) = if lb j p q < 8 then ∑ x ∈ range (lr e j (lb j p q)), ld (lo e j (lb j p q) + x) (Numerics.lp j p q) * lsc e j (lb j p q) (Numerics.lp j p q) * if lb j r s = lb j p q then ld (lo e j (lb j p q) + x) (Numerics.lp j r s) * lsc e j (lb j p q) (Numerics.lp j r s) else 0 else 0
    by_cases h : lb j r s = lb j p q <;> simp [h, c]
  have k (s : Finset ℕ) (F : ℕ → ℕ → ℕ → ℕ → ℕ → ℝ) (h : ∀ a, 0 ≤ S4 (F a)) : 0 ≤ S4 fun p q r t => ∑ a ∈ s, F a p q r t := by
    simp only [S4, S2, sum_comm (t := s)]; /-> ⊢ 0 ≤ ∑ y ∈ s, ∑ x ∈ range MO, ∑ x_1 ∈ range MO, ∑ x_2 ∈ range MO, ∑ x_3 ∈ range MO, F y x x_1 x_2 x_3 -/ exact sum_nonneg fun a _ => h a
  simp only [x, sum_mul]; refine k _ _ fun b => k _ _ fun a => ?_
  --> b a : ℕ  ⊢ 0 ≤ S4 fun p q r s => L b a p q * L b a r s * ⟪v p q, v r s⟫
  refine (real_inner_self_nonneg (x := ∑ p ∈ range MO, ∑ q ∈ range MO, L b a p q • v p q)).trans_eq ?_
  --> ⊢ ⟪∑ p ∈ range MO, ∑ q ∈ range MO, L b a p q • v p q, ∑ p ∈ range MO, ∑ q ∈ range MO, L b a p q • v p q⟫ = …
  simp only [sum_inner]; simp only [inner_sum, real_inner_smul_left, real_inner_smul_right]
  --> ⊢ ∑ x ∈ range MO, ∑ x_1 ∈ range MO, ∑ x_2 ∈ range MO, ∑ x_3 ∈ range MO, L b a x_2 x_3 * (L b a x x_1 * ⟪v x x_1, v x_2 x_3⟫) = …
  exact S2c fun _ _ _ _ => S2c fun _ _ _ _ => by ring
lemma XC_pos (e j) {B} (h : psd MO B) : 0 ≤ S2 fun p r => XC e j p r*B p r :=
  (psd_trace h (psd_gram MO (range MO) (cL e j)) (by intros; simp only [mul_comm])).trans_eq (S2c fun _ _ _ _ => mul_comm ..)
lemma sum2 (n) (f : ℕ → ℝ) : ∑ p ∈ range (2*n), f p = ∑ p ∈ range n, (f (2*p+0)+f (2*p+1)) := by
  induction n with
  | zero => rfl
  | succ n ih => simp [Nat.mul_succ, sum_range_succ, ih, add_assoc]
abbrev SO := QM.SpinOrbitals (·%2) (spinCount 6 3)
def md (p s : ℕ) : ℕ := 2*p+s
lemma dmd (p q) {s t} (a : s<2) (b : t<2) : SpinOrbitals.δ (md p s) (md q t) = if s=t then dl p q else 0 := by
  unfold SpinOrbitals.δ md dl; split_ifs <;> first | rfl | omega
lemma md2 (p) {s} (h : s<2) : md p s%2 = s := by unfold md; /-> ⊢ (2 * p + s) % 2 = s -/ omega
lemma md3 (p) {s} (h : s<2) : md p s/2 = p := by unfold md; /-> ⊢ (2 * p + s) / 2 = p -/ omega
section
variable (m : SO)
def gm (p q : ℕ) : ℝ := ∑ s ∈ range 2, m.γ (md p s) (md q s)
def Ga2 (p q r s : ℕ) : ℝ := ∑ a ∈ range 2, ∑ b ∈ range 2, m.Γ (md p a) (md q b) (md r a) (md s b)
def trg : ℝ := ∑ p ∈ range MO, gm m p p
def Cf (p r : ℕ) : ℝ := 5*gm m p r-∑ q ∈ range MO, Ga2 m p q r q
lemma r2 (f : ℕ → ℝ) : ∑ s ∈ range 2, f s = f 0+f 1 := by simp [sum_range_succ]
lemma Ga2_sw (p q r s) : Ga2 m q p s r = Ga2 m p q r s := by
  rw [Ga2, sum_comm]; refine sum_congr rfl fun a _ => sum_congr rfl fun b _ => ?_; /-> a : ℕ;  x✝¹ : a ∈ range 2;  b : ℕ;  x✝ : b ∈ range 2  ⊢ SpinOrbitals.Γ m (md q b) (md p a) (md s b) (md r a) = SpinOrbitals.Γ m (md p a) (md q b) (md r a) (md s b) -/ rw [m.Γ_swap_left, m.Γ_swap_right, neg_neg]
def Ev (a b p q : ℕ) : Fock := m.c (md q b) (m.a (md p a) m.Ψ)
lemma Gx (p q r s) : Ga2 m p s q r = -∑ a ∈ range 2, ∑ b ∈ range 2, m.Γ (md p a) (md s b) (md r b) (md q a) := by
  simp only [Ga2, ← sum_neg_distrib]; scon a ha; scon b hb; /-> a : ℕ;  ha : a ∈ range 2;  b : ℕ;  hb : b ∈ range 2  ⊢ SpinOrbitals.Γ m (md p a) (md s b) (md q a) (md r b) = -SpinOrbitals.Γ m (md p a) (md s b) (md r b) (md q a) -/ rw [m.Γ_swap_right]
lemma cone0 (e) : 0 ≤ S4 fun p q r s => XX e 0 p q r s*(dl q s*gm m p r)+XX e 0 p q r s*Ga2 m p s q r-XX e 0 p q r s*lm e r s*gm m p q-XX e 0 p q r s*lm e p q*gm m r s+XX e 0 p q r s*(lm e p q*lm e r s) := by
  refine (XX_pos e 0 fun p q => Ev m 0 0 p q+Ev m 1 1 p q-lm e p q • m.Ψ).trans_eq (S4c fun p q r s => ?_)
  --> p q r s : ℕ
  --> ⊢ XX e 0 p q r s * ⟪Ev m 0 0 p q + Ev m 1 1 p q - lm e p q • m.Ψ, Ev m 0 0 r s + Ev m 1 1 r s - lm e r s • m.Ψ⟫ = …
  have a (p q) : ⟪m.c q (m.a p m.Ψ), m.Ψ⟫ = m.γ p q := m.adjoint ..
  have b (p q) : ⟪m.Ψ, m.c q (m.a p m.Ψ)⟫ = m.γ p q := by rw [real_inner_comm, a]
  simp only [Gx m p q r s, r2, gm, inner_add_left, inner_add_right, inner_sub_left, inner_sub_right, real_inner_smul_left, real_inner_smul_right, Ev, m.G, a, b, m.normal]
  simp [dmd]; ring
lemma cone1 (e) : 0 ≤ S4 fun p q r s => 3*(XX e 1 p q r s*(dl q s*gm m p r))-2*(XX e 1 p q r s*Ga2 m p s r q)-XX e 1 p q r s*Ga2 m p s q r := by
  have h := add_nonneg (XX_pos e 1 fun p q => Ev m 0 0 p q-Ev m 1 1 p q) (mul_nonneg zero_le_two (add_nonneg (XX_pos e 1 (Ev m 0 1)) (XX_pos e 1 (Ev m 1 0))))
  --> h : 0 ≤ (S4 fun p q r s => XX e 1 p q r s * ⟪Ev m 0 0 p q - Ev m 1 1 p q, Ev m 0 0 r s - Ev m 1 1 r s⟫) + 2 * ((S4 fun p q r s => XX e 1 p q r s * ⟪Ev m 0 1 p q, Ev m 0 1 r s⟫) + S4 fun p q r s => XX e 1 p q r s * ⟪Ev m 1 0 p q, Ev m 1 0 r s⟫)
  rw [← S4a, ← S4m, ← S4a] at h; refine h.trans_eq (S4c fun p q r s => ?_)
  --> h : 0 ≤ S4 fun p q r s => … + 2 * (… + …);  p q r s : ℕ
  --> ⊢ XX e 1 p q r s * ⟪Ev m 0 0 p q - Ev m 1 1 p q, Ev m 0 0 r s - Ev m 1 1 r s⟫ + 2 * (XX e 1 p q r s * ⟪Ev m 0 1 p q, Ev m 0 1 r s⟫ + XX e 1 p q r s * ⟪Ev m 1 0 p q, Ev m 1 0 r s⟫) = …
  rw [Gx m p q r s]; simp only [Ga2, r2, gm, inner_sub_left, inner_sub_right, Ev, m.G]; simp [dmd]; ring
lemma cone2 (e) : 0 ≤ S4 fun p q r s => 4*(XX e 2 p q r s*(dl q s*dl p r))-2*(XX e 2 p q r s*(dl q r*dl p s))-2*(XX e 2 p q r s*(dl r p*gm m s q))-2*(XX e 2 p q r s*(dl s q*gm m r p))+XX e 2 p q r s*(dl s p*gm m r q)+XX e 2 p q r s*(dl r q*gm m s p)+XX e 2 p q r s*Ga2 m r s p q := by
  have k (a b) := XX_pos e 2 fun p q => m.c (md p a) (m.c (md q b) m.Ψ)
  --> k : ∀ (a b : ℕ), 0 ≤ S4 fun p q r s => XX e 2 p q r s * ⟪(m.c (md p a)) ((m.c (md q b)) m.Ψ), (m.c (md r a)) ((m.c (md s b)) m.Ψ)⟫
  have h := add_nonneg (add_nonneg (k 0 0) (k 0 1)) (add_nonneg (k 1 0) (k 1 1))
  simp only [← S4a] at h; refine h.trans_eq (S4c fun p q r s => ?_)
  --> h : 0 ≤ S4 fun p q r s => XX e 2 p q r s * ⟪(m.c (md p 0)) ((m.c (md q 0)) m.Ψ), (m.c (md r 0)) ((m.c (md s 0)) m.Ψ)⟫ + XX e 2 p q r s * ⟪(m.c (md p 0)) ((m.c (md q 1)) m.Ψ), (m.c (md r 0)) ((m.c (md s 1)) m.Ψ)⟫ + (XX e 2 p q r s * ⟪(m.c (md p 1)) ((m.c (md q 0)) m.Ψ), (m.c (md r 1)) ((m.c (md s 0)) m.Ψ)⟫ + XX e 2 p q r s * ⟪(m.c (md p 1)) ((m.c (md q 1)) m.Ψ), (m.c (md r 1)) ((m.c (md s 1)) m.Ψ)⟫)
  --> p q r s : ℕ
  --> ⊢ XX e 2 p q r s * ⟪(m.c (md p 0)) ((m.c (md q 0)) m.Ψ), (m.c (md r 0)) ((m.c (md s 0)) m.Ψ)⟫ + XX e 2 p q r s * ⟪(m.c (md p 0)) ((m.c (md q 1)) m.Ψ), (m.c (md r 0)) ((m.c (md s 1)) m.Ψ)⟫ + (XX e 2 p q r s * ⟪(m.c (md p 1)) ((m.c (md q 0)) m.Ψ), (m.c (md r 1)) ((m.c (md s 0)) m.Ψ)⟫ + XX e 2 p q r s * ⟪(m.c (md p 1)) ((m.c (md q 1)) m.Ψ), (m.c (md r 1)) ((m.c (md s 1)) m.Ψ)⟫) = …
  rw [dl_c r p, dl_c s q, dl_c s p, dl_c r q]; simp only [Ga2, r2, gm, m.Q]; simp [dmd]; ring
lemma outs (v : ℕ → Fock) (n : ℝ) (h : ∀ i, m.total 0 (v i)+m.total 1 (v i) = n • v i) : psd MO fun i j => n*⟪v i, v j⟫-∑ q ∈ range MO, (⟪m.a (md q 0) (v i), m.a (md q 0) (v j)⟫+⟪m.a (md q 1) (v i), m.a (md q 1) (v j)⟫) := by
  have k (s) (hs : s<2) := m.psd_outside s (I := (range MO).image (md · s)) (by simp [md2 _ hs]) MO v
  --> k : ∀ s < 2, psd MO fun i j => ⟪v i, (m.total s) (v j)⟫ - ∑ r ∈ image (fun x => md x s) (range MO), ⟪(m.a r) (v i), (m.a r) (v j)⟫
  refine psd_congr (psd_add (k 0 (by simp)) (k 1 (by simp))) fun i _ j _ => ?_
  --> i : ℕ;  x✝¹ : i < MO;  j : ℕ;  x✝ : j < MO
  --> ⊢ ⟪v i, (m.total 0) (v j)⟫ - ∑ r ∈ image (fun x => md x 0) (range MO), ⟪(m.a r) (v i), (m.a r) (v j)⟫ + (⟪v i, (m.total 1) (v j)⟫ - ∑ r ∈ image (fun x => md x 1) (range MO), ⟪(m.a r) (v i), (m.a r) (v j)⟫) = …
  rw [sum_image (by intro a _ b _; simp [md]), sum_image (by intro a _ b _; simp [md]), sum_add_distrib, ← real_inner_smul_right, ← h, inner_add_right]; /-> ⊢ ⟪v i, (m.total 0) (v j)⟫ - ∑ x ∈ range MO, ⟪(m.a (md x 0)) (v i), (m.a (md x 0)) (v j)⟫ + (⟪v i, (m.total 1) (v j)⟫ - ∑ x ∈ range MO, ⟪(m.a (md x 1)) (v i), (m.a (md x 1)) (v j)⟫) = ⟪v i, (m.total 0) (v j)⟫ + ⟪v i, (m.total 1) (v j)⟫ - (∑ x ∈ range MO, ⟪(m.a (md x 0)) (v i), (m.a (md x 0)) (v j)⟫ + ∑ x ∈ range MO, ⟪(m.a (md x 1)) (v i), (m.a (md x 1)) (v j)⟫) -/ ring
lemma coneC : psd MO (Cf m) := by
  have k (s) (hs : s<2) := outs m (fun p => m.a (md p s) m.Ψ) 5 fun p => by
    --> s : ℕ;  hs : s < 2;  p : ℕ
    --> ⊢ (m.total 0) ((m.a (md p s)) m.Ψ) + (m.total 1) ((m.a (md p s)) m.Ψ) = 5 • (m.a (md p s)) m.Ψ
    simp only [m.total_a, m.total_Ψ, md2 _ hs, map_smul]; /-> ⊢ ↑(spinCount 6 3 0) • (m.a (md p s)) m.Ψ - SpinOrbitals.δ s 0 • (m.a (md p s)) m.Ψ + (↑(spinCount 6 3 1) • (m.a (md p s)) m.Ψ - SpinOrbitals.δ s 1 • (m.a (md p s)) m.Ψ) = 5 • (m.a (md p s)) m.Ψ -/ interval_cases s <;> simp [spinCount, SpinOrbitals.δ] <;> module
  --> k : ∀ s < 2, psd MO fun i j => 5 * ⟪(m.a (md i s)) m.Ψ, (m.a (md j s)) m.Ψ⟫ - ∑ q ∈ range MO, (⟪(m.a (md q 0)) ((m.a (md i s)) m.Ψ), (m.a (md q 0)) ((m.a (md j s)) m.Ψ)⟫ + ⟪(m.a (md q 1)) ((m.a (md i s)) m.Ψ), (m.a (md q 1)) ((m.a (md j s)) m.Ψ)⟫)
  refine psd_congr (psd_add (k 0 (by simp)) (k 1 (by simp))) fun i _ j _ => ?_
  --> i : ℕ;  x✝¹ : i < MO;  j : ℕ;  x✝ : j < MO  ⊢ (long)
  simp only [Cf, gm, Ga2, r2, sum_add_distrib, SpinOrbitals.γ, SpinOrbitals.Γ]; ring
lemma coneH : psd MO fun p r => (12-2*trg m)*dl p r-Cf m r p := by
  have k (s) (hs : s<2) := outs m (fun p => m.c (md p s) m.Ψ) 7 fun p => by
    --> s : ℕ;  hs : s < 2;  p : ℕ
    --> ⊢ (m.total 0) ((m.c (md p s)) m.Ψ) + (m.total 1) ((m.c (md p s)) m.Ψ) = 7 • (m.c (md p s)) m.Ψ
    simp only [m.total_c, m.total_Ψ, md2 _ hs, map_smul]; /-> ⊢ ↑(spinCount 6 3 0) • (m.c (md p s)) m.Ψ + SpinOrbitals.δ s 0 • (m.c (md p s)) m.Ψ + (↑(spinCount 6 3 1) • (m.c (md p s)) m.Ψ + SpinOrbitals.δ s 1 • (m.c (md p s)) m.Ψ) = 7 • (m.c (md p s)) m.Ψ -/ interval_cases s <;> simp [spinCount, SpinOrbitals.δ] <;> module
  --> k : ∀ s < 2, psd MO fun i j => 7 * ⟪(m.c (md i s)) m.Ψ, (m.c (md j s)) m.Ψ⟫ - ∑ q ∈ range MO, (⟪(m.a (md q 0)) ((m.c (md i s)) m.Ψ), (m.a (md q 0)) ((m.c (md j s)) m.Ψ)⟫ + ⟪(m.a (md q 1)) ((m.c (md i s)) m.Ψ), (m.a (md q 1)) ((m.c (md j s)) m.Ψ)⟫)
  refine psd_congr (psd_add (k 0 (by simp)) (k 1 (by simp))) fun p hp r hr => ?_
  --> p : ℕ;  hp : p < MO;  r : ℕ;  hr : r < MO  ⊢ (long)
  have a (p q) : ⟪m.c q (m.a p m.Ψ), m.Ψ⟫ = m.γ p q := m.adjoint ..
  have b (p q) : ⟪m.Ψ, m.c q (m.a p m.Ψ)⟫ = m.γ q p := by rw [real_inner_comm, a, m.γ_comm]
  have G (q p r) : ⟪m.c p (m.a q m.Ψ), m.c r (m.a q m.Ψ)⟫ = SpinOrbitals.δ p r*m.γ q q-m.Γ r q p q := by rw [m.G, m.Γ_swap_left, m.Γ_swap_right, neg_neg]
  simp only [m.ac, inner_sub_left, inner_sub_right, real_inner_smul_left, real_inner_smul_right, G, a, b, m.normal]
  simp only [m.inner_c, m.normal, Cf, trg, gm, Ga2, r2, show ∀ p q, ⟪m.a p m.Ψ, m.a q m.Ψ⟫ = m.γ p q from fun _ _ => rfl]
  by_cases h : p=r
  --> h : p = r  ⊢ (long)
  · subst h; simp [dmd, dl, sum_add_distrib, sum_sub_distrib, hp]; /-> hr : p < MO  ⊢ (long) -/ ring
  --> h : ¬p = r  ⊢ (long)
  · simp [dmd, dl, sum_add_distrib, sum_sub_distrib, hp, hr, h, Ne.symm h]; ring
lemma integ (n : ℕ) : ∀ (k : ℤ) (u : Fock), 0 ≤ ∑ p ∈ range n, ∑ q ∈ range n, ⟪m.a q (m.a p u), m.a q (m.a p u)⟫-2*k*∑ p ∈ range n, ⟪m.a p u, m.a p u⟫+k*(k+1)*⟪u, u⟫ := by
  induction n with
  --> ⊢ ∀ (k : ℤ) (u : Fock), 0 ≤ ∑ p ∈ range 0, ∑ q ∈ range 0, … - 2 * ↑k * ∑ p ∈ range 0, ⟪(m.a p) u, (m.a p) u⟫ + ↑k * (↑k + 1) * ⟪u, u⟫
  | zero => intro k u; simp only [range_zero, sum_empty, mul_zero, sub_zero, zero_add]; /-> k : ℤ;  u : Fock  ⊢ 0 ≤ ↑k * (↑k + 1) * ⟪u, u⟫ -/ exact mul_nonneg (by exact_mod_cast (by nlinarith [Int.le_self_sq (-k)] : 0≤ k*(k+1))) real_inner_self_nonneg
  | succ n ih =>
    --> ih : ∀ (k : ℤ) (u : Fock), 0 ≤ ∑ p ∈ range n, ∑ q ∈ range n, ⟪(m.a q) ((m.a p) u), (m.a q) ((m.a p) u)⟫ - 2 * ↑k * ∑ p ∈ range n, ⟪(m.a p) u, (m.a p) u⟫ + ↑k * (↑k + 1) * ⟪u, u⟫
    --> ⊢ ∀ (k : ℤ) (u : Fock), 0 ≤ ∑ p ∈ range (n + 1), ∑ q ∈ range (n + 1), … - 2 * ↑k * ∑ p ∈ range (n + 1), ⟪(m.a p) u, (m.a p) u⟫ + ↑k * (↑k + 1) * ⟪u, u⟫
    intro k u; have a := ih (k-1) (m.a n u); have b := ih k (m.c n u)
    --> k : ℤ;  u : Fock
    --> a : 0 ≤ ∑ p ∈ range n, ∑ q ∈ range n, ⟪(m.a q) ((m.a p) ((m.a n) u)), (m.a q) ((m.a p) ((m.a n) u))⟫ - 2 * ↑(k - 1) * ∑ p ∈ range n, ⟪(m.a p) ((m.a n) u), (m.a p) ((m.a n) u)⟫ + ↑(k - 1) * (↑(k - 1) + 1) * ⟪(m.a n) u, (m.a n) u⟫
    --> b : 0 ≤ ∑ p ∈ range n, ∑ q ∈ range n, ⟪(m.a q) ((m.a p) ((m.c n) u)), (m.a q) ((m.a p) ((m.c n) u))⟫ - 2 * ↑k * ∑ p ∈ range n, ⟪(m.a p) ((m.c n) u), (m.a p) ((m.c n) u)⟫ + ↑k * (↑k + 1) * ⟪(m.c n) u, (m.c n) u⟫
    have c (p) (h : p ∈ range n) (u) : m.a p (m.c n u) = -m.c n (m.a p u) := by rw [m.ac]; /-> ⊢ SpinOrbitals.δ p n • u - (m.c n) ((m.a p) u) = -(m.c n) ((m.a p) u) -/ simp [SpinOrbitals.δ, (mem_range.1 h).ne]
    simp +contextual only [c, map_neg, inner_neg_neg] at b
    --> b : 0 ≤ ∑ x ∈ range n, ∑ x_1 ∈ range n, ⟪(m.c n) ((m.a x_1) ((m.a x) u)), (m.c n) ((m.a x_1) ((m.a x) u))⟫ - 2 * ↑k * ∑ x ∈ range n, ⟪(m.c n) ((m.a x) u), (m.c n) ((m.a x) u)⟫ + …
    simp only [m.inner_c, SpinOrbitals.δ, if_true, one_mul, sum_sub_distrib] at b
    --> b : 0 ≤ ∑ x ∈ range n, ∑ x_1 ∈ range n, ⟪(m.a x_1) ((m.a x) u), (m.a x_1) ((m.a x) u)⟫ - ∑ x ∈ range n, ∑ x_1 ∈ range n, ⟪(m.a n) ((m.a x_1) ((m.a x) u)), (m.a n) ((m.a x_1) ((m.a x) u))⟫ - 2 * ↑k * (∑ x ∈ range n, ⟪(m.a x) u, (m.a x) u⟫ - ∑ x ∈ range n, ⟪(m.a n) ((m.a x) u), (m.a n) ((m.a x) u)⟫) + ↑k * (↑k + 1) * (⟪u, u⟫ - ⟪(m.a n) u, (m.a n) u⟫)
    have z : ⟪m.a n (m.a n u), m.a n (m.a n u)⟫ = 0 := by
      have := congrArg (inner ℝ (m.a n (m.a n u))) (m.aa n n u); rw [inner_neg_right] at this; /-> this : ⟪(m.a n) ((m.a n) u), (m.a n) ((m.a n) u)⟫ = -⟪(m.a n) ((m.a n) u), (m.a n) ((m.a n) u)⟫ -/ linarith
    have s1 (p) : ⟪m.a n (m.a p u), m.a n (m.a p u)⟫ = ⟪m.a p (m.a n u), m.a p (m.a n u)⟫ := by rw [m.aa, inner_neg_neg]
    have s2 (p q) : m.a n (m.a q (m.a p u)) = m.a q (m.a p (m.a n u)) := by rw [m.aa, m.aa n, map_neg, neg_neg]
    rw [sum_congr rfl fun p _ => s1 p] at b; conv at b => enter [2,1,1,2,2,p,2,q]; rw [s2]
    --> b : 0 ≤ … - ∑ p ∈ range n, ∑ q ∈ range n, ⟪(m.a q) ((m.a p) ((m.a n) u)), (m.a q) ((m.a p) ((m.a n) u))⟫ - 2 * ↑k * (… - ∑ p ∈ range n, ⟪(m.a p) ((m.a n) u), (m.a p) ((m.a n) u)⟫) + …
    simp only [sum_range_succ, sum_add_distrib, z]; rw [sum_congr rfl fun p _ => s1 p]; push_cast at a; /-> a : 0 ≤ … - 2 * (↑k - 1) * … + (↑k - 1) * (↑k - 1 + 1) * ⟪(m.a n) u, (m.a n) u⟫  ⊢ 0 ≤ ∑ x ∈ range n, ∑ q ∈ range n, ⟪(m.a q) ((m.a x) u), (m.a q) ((m.a x) u)⟫ + ∑ q ∈ range n, ⟪(m.a q) ((m.a n) u), (m.a q) ((m.a n) u)⟫ + (∑ p ∈ range n, ⟪(m.a p) ((m.a n) u), (m.a p) ((m.a n) u)⟫ + 0) - 2 * ↑k * (∑ p ∈ range n, ⟪(m.a p) u, (m.a p) u⟫ + ⟪(m.a n) u, (m.a n) u⟫) + ↑k * (↑k + 1) * ⟪u, u⟫ -/ linarith
lemma coneN : 0 ≤ 30-10*trg m+S2 fun p q => Ga2 m p q p q := by
  have := integ m (2*MO) 5 m.Ψ
  --> this : 0 ≤ ∑ p ∈ range (2 * MO), ∑ q ∈ range (2 * MO), ⟪(m.a q) ((m.a p) m.Ψ), (m.a q) ((m.a p) m.Ψ)⟫ - 2 * ↑5 * ∑ p ∈ range (2 * MO), ⟪(m.a p) m.Ψ, (m.a p) m.Ψ⟫ + ↑5 * (↑5 + 1) * ⟪m.Ψ, m.Ψ⟫
  simp only [sum2, m.normal, trg, gm, S2, Ga2, r2, md, SpinOrbitals.γ, SpinOrbitals.Γ, sum_add_distrib] at this ⊢; push_cast at this; linarith
lemma cones (e) (o : e=2 → ∑ p ∈ range MO, ev p*gm m p p ≤ 5) : 0 ≤ K0 e+S2 (fun p r => K1 e p r*gm m p r)+S4 fun p q r s => KK e p q r s*Ga2 m p q r s := by
  have a0 := cone0 m e; have a1 := cone1 m e; have a2 := cone2 m e; have a3 := XC_pos e 0 (coneC m); have a4 := XC_pos e 1 (coneH m)
  --> a0 : 0 ≤ S4 fun p q r s => XX e 0 p q r s * (dl q s * gm m p r) + XX e 0 p q r s * Ga2 m p s q r - XX e 0 p q r s * lm e r s * gm m p q - XX e 0 p q r s * lm e p q * gm m r s + XX e 0 p q r s * (lm e p q * lm e r s)
  --> a1 : 0 ≤ S4 fun p q r s => 3 * (XX e 1 p q r s * (dl q s * gm m p r)) - 2 * (XX e 1 p q r s * Ga2 m p s r q) - XX e 1 p q r s * Ga2 m p s q r
  --> a2 : 0 ≤ S4 fun p q r s => 4 * (XX e 2 p q r s * (dl q s * dl p r)) - 2 * (XX e 2 p q r s * (dl q r * dl p s)) - 2 * (XX e 2 p q r s * (dl r p * gm m s q)) - 2 * (XX e 2 p q r s * (dl s q * gm m r p)) + XX e 2 p q r s * (dl s p * gm m r q) + XX e 2 p q r s * (dl r q * gm m s p) + XX e 2 p q r s * Ga2 m r s p q
  --> a3 : 0 ≤ S2 fun p r => XC e 0 p r * Cf m p r
  --> a4 : 0 ≤ S2 fun p r => XC e 1 p r * ((12 - 2 * trg m) * dl p r - Cf m r p)
  have a5 := mul_nonneg (show 0≤ xN e from abs_nonneg _) (coneN m)
  --> a5 : 0 ≤ xN e * (30 - 10 * trg m + S2 fun p q => Ga2 m p q p q)
  have a6 : 0 ≤ xO e*(5-∑ p ∈ range MO, ev p*gm m p p) := by unfold xO; split_ifs with h; /-> h : e = 2  ⊢ 0 ≤ |cs e 1| * (5 - ∑ p ∈ range MO, ev p * gm m p p) -/ exacts [mul_nonneg (abs_nonneg _) (sub_nonneg.2 (o h)), by simp]
  simp only [S4a, S4b, S4m] at a0 a1 a2
  --> a0 : 0 ≤ ((((S4 fun p q r s => …) + S4 fun p q r s => XX e 0 p q r s * Ga2 m p s q r) - S4 fun p q r s => …) - S4 fun p q r s => …) + S4 fun p q r s => …
  --> a1 : 0 ≤ ((3 * S4 fun p q r s => XX e 1 p q r s * (dl q s * gm m p r)) - 2 * S4 fun p q r s => XX e 1 p q r s * Ga2 m p s r q) - S4 fun p q r s => XX e 1 p q r s * Ga2 m p s q r
  --> a2 : 0 ≤ ((((((4 * S4 fun p q r s => XX e 2 p q r s * (dl q s * dl p r)) - 2 * S4 fun p q r s => XX e 2 p q r s * (dl q r * dl p s)) - 2 * S4 fun p q r s => XX e 2 p q r s * (dl r p * gm m s q)) - 2 * S4 fun p q r s => XX e 2 p q r s * (dl s q * gm m r p)) + S4 fun p q r s => …) + S4 fun p q r s => …) + S4 fun p q r s => XX e 2 p q r s * Ga2 m r s p q
  have b1 (j) : S4 (fun p q r s => XX e j p q r s*Ga2 m p s q r) = S4 fun p q r s => XX e j p r s q*Ga2 m p q r s := by rw [s34, s23]
  have b2 : S4 (fun p q r s => XX e 1 p q r s*Ga2 m p s r q) = S4 fun p q r s => XX e 1 p s r q*Ga2 m p q r s := by rw [s34, s23, s34]
  have b3 := sT fun p q r s => XX e 2 p q r s*Ga2 m r s p q
  --> b3 : (S4 fun p q r s => XX e 2 p q r s * Ga2 m r s p q) = S4 fun p q r s => XX e 2 r s p q * Ga2 m p q r s
  have b4 (j) := S4d (XX e j) (gm m)
  --> b4 : ∀ (j : ℕ), (S4 fun p q r s => XX e j p q r s * (dl q s * gm m p r)) = S2 fun p r => (∑ q ∈ range MO, XX e j p q r q) * gm m p r
  have b5 := (S4d (XX e 2) dl).trans (S2d _)
  --> b5 : (S4 fun p q r s => XX e 2 p q r s * (dl q s * dl p r)) = ∑ p ∈ range MO, ∑ q ∈ range MO, XX e 2 p q p q
  have b6 := (s34 _).symm.trans ((S4d (fun p q r s => XX e 2 p q s r) dl).trans (S2d _))
  --> b6 : (S4 fun p q r s => XX e 2 p q r s * (dl q r * dl p s)) = ∑ p ∈ range MO, ∑ q ∈ range MO, XX e 2 p q q p
  have b7 := S4d (fun p q r s => XX e 2 s r q p) (gm m); rw [s12, s34, sT] at b7
  --> b7 : (S4 fun p q r s => XX e 2 p q r s * (dl r p * gm m s q)) = S2 fun p r => (∑ q ∈ range MO, XX e 2 q r q p) * gm m p r
  have b8 := S4d (fun p q r s => XX e 2 r s p q) (gm m); rw [sT] at b8
  --> b8 : (S4 fun p q r s => XX e 2 p q r s * (dl s q * gm m r p)) = S2 fun p r => (∑ q ∈ range MO, XX e 2 r q p q) * gm m p r
  have b9 := S4d (fun p q r s => XX e 2 s r p q) (gm m); rw [s34, sT] at b9
  --> b9 : (S4 fun p q r s => XX e 2 p q r s * (dl s p * gm m r q)) = S2 fun p r => (∑ q ∈ range MO, XX e 2 q r p q) * gm m p r
  have b10 := S4d (fun p q r s => XX e 2 r s q p) (gm m); rw [s12, sT] at b10
  --> b10 : (S4 fun p q r s => XX e 2 p q r s * (dl r q * gm m s p)) = S2 fun p r => (∑ q ∈ range MO, XX e 2 r q q p) * gm m p r
  have b11 : S2 (fun p q => Xm e p q*gm m p q) = S4 (fun p q r s => XX e 0 p q r s*lm e r s*gm m p q)+S4 fun p q r s => XX e 0 p q r s*lm e p q*gm m r s := by
    rw [add_comm, sT, add_comm]; /-> ⊢ (S2 fun p q => Xm e p q * gm m p q) = … + S4 fun p q r s => XX e 0 r s p q * lm e r s * gm m p q -/ simp only [Xm, S4, S2, add_mul, sum_mul, sum_add_distrib]
  have C (X : ℕ → ℕ → ℝ) : S4 (fun p q r s => X p r*(dl q s*Ga2 m p q r s)) = S2 fun p r => X p r*∑ q ∈ range MO, Ga2 m p q r q := by
    simpa only [mul_one, mul_assoc, ← mul_sum, mul_comm (Ga2 ..)] using S4d (fun p q r s => X p r*Ga2 m p q r s) fun _ _ => 1
  have d1 : S2 (fun p r => XC e 1 p r*((12-2*trg m)*dl p r)) = (12-2*trg m)*trH e := by simp only [mul_left_comm (XC ..), S2m, S2d, trH]
  have d2 : S2 (fun p r => XC e 1 p r*Cf m r p) = S2 fun p r => XC e 1 r p*Cf m p r := sum_comm
  simp only [mul_sub (XC ..), S2b] at a4; rw [d1, d2] at a4
  --> a4 : 0 ≤ (12 - 2 * trg m) * trH e - S2 fun p r => XC e 1 r p * Cf m p r
  simp only [Cf, mul_sub (XC ..), S2b, mul_left_comm (XC ..) 5, S2m] at a3 a4
  --> a3 : 0 ≤ (5 * S2 fun p q => XC e 0 p q * gm m p q) - S2 fun p q => XC e 0 p q * ∑ q_1 ∈ range MO, Ga2 m p q_1 q q_1
  --> a4 : 0 ≤ (12 - 2 * trg m) * trH e - ((5 * S2 fun p q => XC e 1 q p * gm m p q) - S2 fun p q => XC e 1 q p * ∑ q_1 ∈ range MO, Ga2 m p q_1 q q_1)
  have d3 : S2 (fun p r => (2*trH e+10*xN e+xO e*dl ((obit p 0+obit p 2)%2) 0)*dl p r*gm m p r) = (2*trH e+10*xN e)*trg m+xO e*∑ p ∈ range MO, ev p*gm m p p := by
    simp only [mul_right_comm _ (dl ..) (gm ..), S2d, trg, mul_sum, ← sum_add_distrib]; scon p hp; unfold ev dl; /-> p : ℕ;  hp : p ∈ range MO  ⊢ (2 * trH e + 10 * xN e + xO e * if (obit p 0 + obit p 2) % 2 = 0 then 1 else 0) * gm m p p = (2 * trH e + 10 * xN e) * gm m p p + xO e * ((if (obit p 0 + obit p 2) % 2 = 0 then 1 else 0) * gm m p p) -/ ring
  have d4 : S2 (fun p r => dl p r*∑ q ∈ range MO, Ga2 m p q r q) = S2 fun p q => Ga2 m p q p q := by simp only [mul_comm (dl ..), S2d]; /-> ⊢ ∑ p ∈ range MO, ∑ q ∈ range MO, Ga2 m p q p q = S2 fun p q => Ga2 m p q p q -/ rfl
  have k0 : K0 e = S4 (fun p q r s => XX e 0 p q r s*(lm e p q*lm e r s))+(4*∑ p ∈ range MO, ∑ q ∈ range MO, XX e 2 p q p q-2*∑ p ∈ range MO, ∑ q ∈ range MO, XX e 2 p q q p)+12*trH e+30*xN e+5*xO e := by
    simp only [K0, S4, S2, sum_sub_distrib, mul_sum]
  simp only [K1, sub_mul, S2b]; rw [d3]
  --> ⊢ 0 ≤ K0 e + (((S2 fun p q => (∑ q_1 ∈ range MO, (XX e 0 p q_1 q q_1 + 3 * XX e 1 p q_1 q q_1 - 2 * XX e 2 q_1 q q_1 p - 2 * XX e 2 q q_1 p q_1 + XX e 2 q_1 q p q_1 + XX e 2 q q_1 q_1 p) - Xm e p q + 5 * XC e 0 p q) * gm m p q) - S2 fun p q => 5 * XC e 1 q p * gm m p q) - ((2 * trH e + 10 * xN e) * trg m + xO e * ∑ p ∈ range MO, ev p * gm m p p)) + …
  simp only [KK, sum_add_distrib, sum_sub_distrib, ← mul_sum, add_mul, sub_mul, mul_assoc, S2a, S2b, S2m, S4a, S4b, S4m, C]
  rw [d4, k0]; linarith [b1 0, b1 1, b4 0, b4 1]
lemma S2blk (B : Ba.Facts) (H : So.Facts) (f) : S2 f = ∑ b ∈ range 8, ∑ a ∈ range (nb b), f (bP b a) (bQ b a) := by
  rw [S2, ← sum_product', sum_sigma']; symm
  --> ⊢ ∑ x ∈ (range 8).sigma fun b => range (nb b), f (bP x.fst x.snd) (bQ x.fst x.snd) = ∑ x ∈ range MO ×ˢ range MO, f x.1 x.2
  refine sum_nbij' (fun x => (bP x.1 x.2, bQ x.1 x.2)) (fun x => ⟨blk x.1 x.2, pl x.1 x.2⟩) ?_ ?_ ?_ ?_ (fun _ _ => rfl) <;> rintro ⟨a,b⟩ h <;> simp at h
  --> a b : ℕ;  h : a < 8 ∧ b < nb a
  --> ⊢ (bP ⟨a, b⟩.fst ⟨a, b⟩.snd, bQ ⟨a, b⟩.fst ⟨a, b⟩.snd) ∈ range MO ×ˢ range MO
  · simpa using (B.1 a h.1 b h.2 0 (by simp)).2
  --> a b : ℕ;  h : a < MO ∧ b < MO
  --> ⊢ ⟨blk (a, b).1 (a, b).2, pl (a, b).1 (a, b).2⟩ ∈ (range 8).sigma fun b => range (nb b)
  · simp [H.1 a h.1 b h.2]
  --> a b : ℕ;  h : a < 8 ∧ b < nb a
  --> ⊢ ⟨blk (bP ⟨a, b⟩.fst ⟨a, b⟩.snd, bQ ⟨a, b⟩.fst ⟨a, b⟩.snd).1 (bP ⟨a, b⟩.fst ⟨a, b⟩.snd, bQ ⟨a, b⟩.fst ⟨a, b⟩.snd).2, pl (bP ⟨a, b⟩.fst ⟨a, b⟩.snd, bQ ⟨a, b⟩.fst ⟨a, b⟩.snd).1 (bP ⟨a, b⟩.fst ⟨a, b⟩.snd, bQ ⟨a, b⟩.fst ⟨a, b⟩.snd).2⟩ = ⟨a, b⟩
  · simp [H.2.1 a h.1 b h.2]
  --> a b : ℕ;  h : a < MO ∧ b < MO
  --> ⊢ (bP ⟨blk (a, b).1 (a, b).2, pl (a, b).1 (a, b).2⟩.fst ⟨blk (a, b).1 (a, b).2, pl (a, b).1 (a, b).2⟩.snd, bQ ⟨blk (a, b).1 (a, b).2, pl (a, b).1 (a, b).2⟩.fst ⟨blk (a, b).1 (a, b).2, pl (a, b).1 (a, b).2⟩.snd) = (a, b)
  · simp [H.1 a h.1 b h.2]
lemma sos (B : Ba.Facts) (H : So.Facts) {e} (he : e<3) (o : e=2 → ∑ p ∈ range MO, ev p*gm m p p ≤ 5) :
    -pv (4+e) ≤ S2 (fun p q => AA e p q*gm m p q)+(∑ b ∈ range 8, ∑ a ∈ range (nb b), ∑ c ∈ range (nb b), WW b (max a c) (min a c)*Ga2 m (bP b a) (bQ b a) (bP b c) (bQ b c))/2 := by
  have c := cones m e o; have S := S2blk B H
  --> c : 0 ≤ (K0 e + S2 fun p r => K1 e p r * gm m p r) + S4 fun p q r s => KK e p q r s * Ga2 m p q r s
  --> S : ∀ (f : ℕ → ℕ → ℝ), S2 f = ∑ b ∈ range 8, ∑ a ∈ range (nb b), f (bP b a) (bQ b a)
  obtain ⟨-,h2,-,-,h5,h6,h7,-⟩ := H
  --> h2 : ∀ b < 8, ∀ a < nb b, blk (bP b a) (bQ b a) = b ∧ pl (bP b a) (bQ b a) = a
  --> h5 : ∀ e < 3, ∀ p < MO, ∀ q < MO, ∀ r < MO, ∀ s < MO, blk p q = blk r s ∨ KK e p q r s + KK e q p s r = 0
  --> h6 : ∀ e < 3, (psd MO fun p r => AA e p r - K1 e p r) ∧ K0 e ≤ pv (4 + e)
  --> h7 : ∀ e < 3, ∀ b < 4, ∀ d < 2, psd (nb (2 * b + d)) fun a c => RM e (2 * b + d) a c
  have a : 0 ≤ S2 fun p q => (AA e p q-K1 e p q)*gm m p q := by
    simp only [gm, r2, mul_add, S2a]; /-> ⊢ 0 ≤ (S2 fun p q => (AA e p q - K1 e p q) * SpinOrbitals.γ m (md p 0) (md q 0)) + S2 fun p q => (AA e p q - K1 e p q) * SpinOrbitals.γ m (md p 1) (md q 1) -/ exact add_nonneg (Fock.sum_inner_nonneg (h6 e he).1 _) (Fock.sum_inner_nonneg (h6 e he).1 _)
  have b : 0 ≤ ∑ b ∈ range 8, ∑ a ∈ range (nb b), ∑ c ∈ range (nb b), RM e b a c*Ga2 m (bP b a) (bQ b a) (bP b c) (bQ b c) := sum_nonneg fun b hb => by
    --> b : ℕ;  hb : b ∈ range 8
    --> ⊢ 0 ≤ ∑ a ∈ range (nb b), ∑ c ∈ range (nb b), RM e b a c * Ga2 m (bP b a) (bQ b a) (bP b c) (bQ b c)
    rw [mem_range] at hb; have G := h7 e he (b/2) (by omega) (b%2) (by omega); rw [Nat.div_add_mod] at G
    --> hb : b < 8;  G : psd (nb b) fun a c => RM e b a c
    simp only [Ga2, r2, mul_add, sum_add_distrib]; refine add_nonneg (add_nonneg ?_ ?_) (add_nonneg ?_ ?_) <;> exact Fock.sum_inner_nonneg G _
  have d : S4 (fun p q r s => (KK e p q r s+KK e q p s r)*Ga2 m p q r s) = 2*S4 fun p q r s => KK e p q r s*Ga2 m p q r s := by
    simp only [add_mul, S4a, two_mul]; congr 1; rw [s12, s34]; /-> ⊢ (S4 fun p q r s => KK e p q r s * Ga2 m q p s r) = S4 fun p q r s => KK e p q r s * Ga2 m p q r s -/ exact S4c fun p q r s => by rw [Ga2_sw]
  rw [S4, S, sum_congr rfl fun b hb => sum_congr rfl fun a ha => (S _).trans (sum_eq_single_of_mem b hb fun d hd n => sum_eq_zero fun c hc => ?_)] at d
  --> d : ∑ b ∈ range 8, ∑ a ∈ range (nb b), ∑ a_1 ∈ range (nb b), (KK e (bP b a) (bQ b a) (bP b a_1) (bQ b a_1) + KK e (bQ b a) (bP b a) (bQ b a_1) (bP b a_1)) * Ga2 m (bP b a) (bQ b a) (bP b a_1) (bQ b a_1) = …
  · simp only [RM, sub_mul, sum_sub_distrib, S2b] at a b; linarith [(h6 e he).2]
  --> d✝ : (∑ b ∈ range 8, ∑ a ∈ range (nb b), S2 fun r s => (KK e (bP b a) (bQ b a) r s + KK e (bQ b a) (bP b a) s r) * Ga2 m (bP b a) (bQ b a) r s) = 2 * S4 fun p q r s => KK e p q r s * Ga2 m p q r s
  --> b : ℕ;  hb : b ∈ range 8;  a : ℕ;  ha : a ∈ range (nb b);  d : ℕ;  hd : d ∈ range 8;  n : d ≠ b
  --> c : ℕ;  hc : c ∈ range (nb d)
  --> ⊢ (KK e (bP b a) (bQ b a) (bP d c) (bQ d c) + KK e (bQ b a) (bP b a) (bQ d c) (bP d c)) * Ga2 m (bP b a) (bQ b a) (bP d c) (bQ d c) = 0
  rw [mem_range] at *
  --> hb : b < 8;  ha : a < nb b;  hd : d < 8;  hc : c < nb d
  have x := (B.1 b hb a ha 0 (by simp)).2; have y := (B.1 d hd c hc 0 (by simp)).2
  --> x : bP b a < MO ∧ bQ b a < MO;  y : bP d c < MO ∧ bQ d c < MO
  rw [(h5 e he _ x.1 _ x.2 _ y.1 _ y.2).resolve_left (by rw [(h2 b hb a ha).1, (h2 d hd c hc).1]; exact n.symm), zero_mul]
end
def A1 (e : ℕ) (ψ : Config 6 → ℝ) (i : Fin 6) : ℝ := ∑ p ∈ range MO, ∑ q ∈ range MO, AA e p q*rdm₁ ψ i (fo p) (fo q)
def Mo (e : ℕ) (ψ : Config 6 → ℝ) : ℝ := ∑ i, A1 e ψ i+∑ i, ∑ j ∈ Iio i, ∫ x, Wp (x i) (x j)*ψ x^2
lemma model1 (P : Pw.Facts) (E : Er.Facts) (G : Gr.Facts) (B : Ba.Facts) (H : So.Facts) {e} (he : e<3) {ψ : Config 6 → ℝ} (h : Test ψ) (pa : Pauli 3 ψ) (o : e=2 → ∀ x, ψ (RS univ x) = -ψ x) (n : ∫ x, ψ x^2 = 1) : -pv (4+e) ≤ Mo e ψ := by
  have g1 := H.2.2.1; have g2 := H.2.2.2.1; simp only [SS_eq G] at g1 g2
  --> g1 : psd (2 * MO) fun p q => dl p q - dl (p % 2) (q % 2) * ip (fo (p / 2)) (fo (q / 2))
  --> g2 : psd MO fun p q => dl p q - ip (fo p) (fo q)
  obtain ⟨m,m1,m2⟩ := exists_spinOrbitals (n := 2*MO) (·%2) (f := fun p => fo (p/2)) (by simp) pa h.trial.rapid n (fun _ _ => (fo_tr _).rapid) g1
  --> m : SpinOrbitals (fun x => x % 2) (spinCount 6 3)
  --> m1 : ∀ p < 2 * MO, ∀ q < 2 * MO, p % 2 = q % 2 → m.γ p q = spinRdm₁ 3 ψ (p % 2) (fo (p / 2)) (fo (q / 2))
  --> m2 : ∀ p < 2 * MO, ∀ q < 2 * MO, ∀ r < 2 * MO, ∀ s < 2 * MO, p % 2 = r % 2 → q % 2 = s % 2 → m.Γ p q r s = spinRdm₂ 3 ψ (p % 2) (q % 2) (fo (p / 2)) (fo (q / 2)) (fo (r / 2)) (fo (s / 2))
  have L {p s} (a : p<MO) (b : s<2) : md p s<2*MO := by unfold md; /-> ⊢ 2 * p + s < 2 * MO -/ omega
  have e1 {p q} (hp : p<MO) (hq : q<MO) : gm m p q = ∑ i, rdm₁ ψ i (fo p) (fo q) := by
    rw [sum_by_spin 3, gm]; scon s hs; rw [mem_range] at hs; rw [m1 _ (L hp hs) _ (L hq hs) (by simp only [md2 _ hs])]; /-> s : ℕ;  hs : s < 2  ⊢ spinRdm₁ 3 ψ (md p s % 2) (fo (md p s / 2)) (fo (md q s / 2)) = ∑ i with spin 3 i = s, rdm₁ ψ i (fo p) (fo q) -/ simp only [md2 _ hs, md3 _ hs, spinRdm₁]
  have S := sos m B H he fun z => by
    --> z : e = 2  ⊢ ∑ p ∈ range MO, ev p * gm m p p ≤ 5
    have := odd_le B g2 h (o z); rw [n, mul_one] at this; refine le_trans (le_of_eq ?_) this; scon p hp; rw [mem_range] at hp; /-> this : ∑ p ∈ range MO, ev p * ∑ i, rdm₁ ψ i (fo p) (fo p) ≤ 5;  p : ℕ;  hp : p < MO  ⊢ ev p * gm m p p = ev p * ∑ i, rdm₁ ψ i (fo p) (fo p) -/ rw [e1 hp hp]
  --> S : -pv (4 + e) ≤ (S2 fun p q => AA e p q * gm m p q) + (∑ b ∈ range 8, ∑ a ∈ range (nb b), ∑ c ∈ range (nb b), WW b (max a c) (min a c) * Ga2 m (bP b a) (bQ b a) (bP b c) (bQ b c)) / 2
  refine S.trans (add_le_add (le_of_eq ?_) ?_)
  --> ⊢ (S2 fun p q => AA e p q * gm m p q) = ∑ i, A1 e ψ i
  · simp only [A1, sum_comm (s := univ), ← mul_sum]; /-> ⊢ (S2 fun p q => AA e p q * gm m p q) = ∑ x ∈ range MO, ∑ x_1 ∈ range MO, AA e x x_1 * ∑ i, rdm₁ ψ i (fo x) (fo x_1) -/ exact S2c fun p hp q hq => by rw [e1 hp hq]
  --> ⊢ (∑ b ∈ range 8, ∑ a ∈ range (nb b), ∑ c ∈ range (nb b), WW b (max a c) (min a c) * Ga2 m (bP b a) (bQ b a) (bP b c) (bQ b c)) / 2 ≤ ∑ i, ∑ j < i, ∫ (x : Config 6), Wp (x i) (x j) * ψ x ^ 2
  let F := fun i j => ∑ b ∈ range 8, ∑ a ∈ range (nb b), ∑ c ∈ range (nb b), WW b (max a c) (min a c)*rdm₂ ψ i j (pf b a) (pf b c)
  refine le_trans (b := (∑ i, ∑ j ∈ Iio i, (F i j+F j i))/2) (le_of_eq ?_) ?_
  --> ⊢ … = (∑ i, ∑ j < i, (F i j + F j i)) / 2
  · congr 1; simp only [F, ← sum_add_distrib, ← mul_add, sum_comm (s := Iio _), sum_comm (s := univ) (t := range _), ← mul_sum]
    --> ⊢ ∑ b ∈ range 8, … = ∑ x ∈ range 8, ∑ x_1 ∈ range (nb x), ∑ x_2 ∈ range (nb x), WW x (max x_1 x_2) (min x_1 x_2) * ∑ i, ∑ i_1 < i, (rdm₂ ψ i i_1 (pf x x_1) (pf x x_2) + rdm₂ ψ i_1 i (pf x x_1) (pf x x_2))
    scon b hb; scon a ha; scon c hc; congr 1; rw [sum_pairs_by_spin 3 fun i j => rdm₂ ψ i j (pf b a) (pf b c), Ga2]; scon s hs; scon t ht; rw [mem_range] at *
    --> b : ℕ;  hb : b < 8;  a : ℕ;  ha : a < nb b;  c : ℕ;  hc : c < nb b;  s : ℕ;  hs : s < 2;  t : ℕ
    --> ht : t < 2
    --> ⊢ m.Γ (md (bP b a) s) (md (bQ b a) t) (md (bP b c) s) (md (bQ b c) t) = ∑ i with spin 3 i = s, ∑ j with spin 3 j = t ∧ j ≠ i, rdm₂ ψ i j (pf b a) (pf b c)
    have x := (B.1 b hb a ha 0 (by simp)).2; have y := (B.1 b hb c hc 0 (by simp)).2
    --> x : bP b a < MO ∧ bQ b a < MO;  y : bP b c < MO ∧ bQ b c < MO
    rw [m2 _ (L x.1 hs) _ (L x.2 ht) _ (L y.1 hs) _ (L y.2 ht) (by simp only [md2 _ hs]) (by simp only [md2 _ ht])]; simp only [md2 _ hs, md3 _ hs, md2 _ ht, md3 _ ht]; /-> ⊢ spinRdm₂ 3 ψ s t (fo (bP b a)) (fo (bQ b a)) (fo (bP b c)) (fo (bQ b c)) = … -/ rfl
  --> ⊢ (∑ i, ∑ j < i, (F i j + F j i)) / 2 ≤ ∑ i, ∑ j < i, ∫ (x : Config 6), Wp (x i) (x j) * ψ x ^ 2
  simp only [sum_div]; refine sum_le_sum fun i _ => sum_le_sum fun j hj => ?_
  --> i : Fin 6;  x✝ : i ∈ univ;  j : Fin 6;  hj : j ∈ Iio i
  --> ⊢ (F i j + F j i) / 2 ≤ ∫ (x : Config 6), Wp (x i) (x j) * ψ x ^ 2
  have a := baz2 P E B h (mem_Iio.1 hj).ne; have b := baz2 P E B h (mem_Iio.1 hj).ne'
  --> a : ∑ b ∈ range 8, ∑ a ∈ range (nb b), ∑ c ∈ range (nb b), WW b (max a c) (min a c) * rdm₂ ψ j i (pf b a) (pf b c) ≤ ∫ (x : Config 6), Wp (x j) (x i) * ψ x ^ 2
  --> b : ∑ b ∈ range 8, ∑ a ∈ range (nb b), ∑ c ∈ range (nb b), WW b (max a c) (min a c) * rdm₂ ψ i j (pf b a) (pf b c) ≤ ∫ (x : Config 6), Wp (x i) (x j) * ψ x ^ 2
  have w (x : Config 6) : Wp (x j) (x i) = Wp (x i) (x j) := by simp only [Wp, gv_eq, ce0, sub_zero, norm_sub_rev]
  simp only [w] at a; simp only [F]; /-> a : … ≤ ∫ (x : Config 6), Wp (x i) (x j) * ψ x ^ 2  ⊢ (∑ b ∈ range 8, ∑ a ∈ range (nb b), ∑ c ∈ range (nb b), WW b (max a c) (min a c) * rdm₂ ψ i j (pf b a) (pf b c) + ∑ b ∈ range 8, ∑ a ∈ range (nb b), ∑ c ∈ range (nb b), WW b (max a c) (min a c) * rdm₂ ψ j i (pf b a) (pf b c)) / 2 ≤ … -/ linarith
lemma pauli_lin {u v : Config 6 → ℝ} (a : Pauli 3 u) (b : Pauli 3 v) (s t : ℝ) : Pauli 3 fun x => s*u x+t*v x := fun i j n h x => by simp only [a i j n h, b i j n h]; /-> ⊢ s * -u x + t * -v x = -(s * u x + t * v x) -/ ring
lemma pauli_sm {u : Config 6 → ℝ} (a : Pauli 3 u) (s : ℝ) : Pauli 3 fun x => s*u x := by simpa using pauli_lin a a s 0
lemma homog {ψ : Config 6 → ℝ} (h : Test ψ) {F : (Config 6 → ℝ) → ℝ} {E : ℝ} (s : ∀ c : ℝ, F (fun x => c*ψ x) = c^2*F ψ) (k : ∀ c : ℝ, ∫ x, (c*ψ x)^2 = 1 → E ≤ F fun x => c*ψ x) : E*∫ x, ψ x^2 ≤ F ψ := by
  rcases (show 0 ≤ ∫ x, ψ x^2 by positivity).eq_or_lt with z|z
  --> z : 0 = ∫ (x : Config 6), ψ x ^ 2
  · have := (Continuous.ae_eq_iff_eq volume (h.1.continuous.fun_pow 2) continuous_zero).1 ((integral_eq_zero_iff_of_nonneg (fun x => sq_nonneg (ψ x)) (by fun_prop)).1 z.symm)
    --> this : (fun i => ψ i ^ 2) = 0
    have e : (fun x => 0*ψ x) = ψ := by ext x; /-> x : Config 6  ⊢ 0 * ψ x = ψ x -/ simpa [eq_comm (a := (0:ℝ))] using congrFun this x
    have := s 0; rw [e] at this; rw [← z]; /-> this : F ψ = 0 ^ 2 * F ψ  ⊢ E * 0 ≤ F ψ -/ linarith
  --> z : 0 < ∫ (x : Config 6), ψ x ^ 2
  have := k (√(∫ x, ψ x^2))⁻¹; rw [s] at this; simp only [mul_pow, integral_const_mul, inv_pow, Real.sq_sqrt z.le] at this
  --> this : (∫ (x : Config 6), ψ x ^ 2)⁻¹ * ∫ (a : Config 6), ψ a ^ 2 = 1 → E ≤ (∫ (x : Config 6), ψ x ^ 2)⁻¹ * F ψ
  exact (le_inv_mul_iff₀' z).1 (this (inv_mul_cancel₀ z.ne'))
lemma model (P : Pw.Facts) (E : Er.Facts) (G : Gr.Facts) (B : Ba.Facts) (H : So.Facts) {e} (he : e<3) {ψ : Config 6 → ℝ} (h : Test ψ) (pa : Pauli 3 ψ) (o : e=2 → ∀ x, ψ (RS univ x) = -ψ x) : -pv (4+e)*∫ x, ψ x^2 ≤ Mo e ψ := by
  refine homog h (fun c => ?_) fun c => model1 P E G B H he (by fun_prop) (pauli_sm pa c) fun z x => by simp [o z]
  --> c : ℝ  ⊢ (Mo e fun x => c * ψ x) = c ^ 2 * Mo e ψ
  have r (i f g) : rdm₁ (fun x => c*ψ x) i f g = c^2*rdm₁ ψ i f g := by
    unfold rdm₁; rw [← integral_const_mul]; icon x; simp only [mul_left_comm (g _) c, integral_const_mul]; /-> x : Config 6  ⊢ f (x i) * (c * ψ x) * (c * ∫ (a : Space), g a * ψ (Function.update x i a)) = c ^ 2 * (f (x i) * ψ x * ∫ (y : Space), g y * ψ (Function.update x i y)) -/ ring
  simp only [Mo, A1, r, mul_pow, mul_left_comm (AA ..) (c^2), mul_left_comm (Wp ..) (c^2), integral_const_mul, ← mul_sum, mul_add]
end BH
end
end

-- Module Et
def Et.Facts : Prop :=
  (∀ «p» : ℕ, «p» < Numerics.«MT» → (∀ «q» : ℕ, «q» < Numerics.«MT» → (∀ «t» : ℕ, «t» < (Numerics.«tlen» «p») → (∀ «s» : ℕ, «s» < (Numerics.«tlen» «q») → ((Numerics.«tm» (Numerics.«ti» «p» «t») (Numerics.«ti» «q» «s») (Numerics.«tun» ((Numerics.«ti» «p» «t») - Numerics.«NT») ((Numerics.«ti» «q» «s») - Numerics.«NT»))) = (1 : ℕ)))))) ∧
  (∀ «p» : ℕ, «p» < Numerics.«MT» → (∀ «q» : ℕ, «q» < Numerics.«MT» → ((((Numerics.«tp1» (Numerics.«tpi» «p» «q»)) = «p») ∧ ((Numerics.«tp2» (Numerics.«tpi» «p» «q»)) = «q»)) ∨ (((Numerics.«tp1» (Numerics.«tpi» «p» «q»)) = «q») ∧ ((Numerics.«tp2» (Numerics.«tpi» «p» «q»)) = «p»))))) ∧
  True
section
noncomputable section
namespace BH
open QM Numerics Finset Real
def tK := gk 33 (fun k => kU k+kw k) kt
@[fun_prop] lemma tK_t : Tempered tK := gk_t _ _ kt0
def tO (p : ℕ) := sf (tlen p) (tc p) (ti p)
@[fun_prop] lemma tO_t (p) : Trial (tO p) := sf_tr ..
lemma tJ_eq {i j u i' j' v} (h : tm i j u = 1) (h' : tm i' j' v = 1) : tJ u v = inter tK (fun x => pm i x*pm j x) (fun x => pm i' x*pm j' x) := by
  have X (k d e) : tX k d e = tXd k d e := memo _ _ _ (tXd k d)
  have dp (d) : 0<tdA d := add_pos (lt_max_of_lt_right (by norm_num)) (lt_max_of_lt_right (by norm_num))
  have Y (k d e) : tXX k d e = G2 (tdn d) (tdA d) (tdB d) (tdC d) (tdn e) (tdA e) (tdB e) (tdC e) (kt k) := by
    simp only [tXX, X, tXd, G2f_eq (dp _) (kt0 k)]; /-> ⊢ (if e ≤ d then … else G2 (tdn e) (tdA e) (tdB e) (tdC e) (tdn d) (tdA d) (tdB d) (tdC d) (kt k)) = G2 (tdn d) (tdA d) (tdB d) (tdC d) (tdn e) (tdA e) (tdB e) (tdC e) (kt k) -/ rw [G2_c (dp e) (dp d) (kt0 k), ite_self]
  rw [show tJ u v = tJd u v from memo _ _ _ (tJd u), tK, inter_gk _ _ kt0 (by fun_prop) (by fun_prop), tJd]
  --> ⊢ ∑ k ∈ range 33, (kU k + kw k) * tXX k (tux u) (tux v) * tXX k (tuy u) (tuy v) * tXX k (tuz u) (tuz v) = ∑ k ∈ range 33, (kU k + kw k) * inter (ga (kt k) 0) (fun x => pm i x * pm j x) fun x => pm i' x * pm j' x
  scon k hk
  --> k : ℕ;  hk : k ∈ range 33
  --> ⊢ (kU k + kw k) * tXX k (tux u) (tux v) * tXX k (tuy u) (tuy v) * tXX k (tuz u) (tuz v) = (kU k + kw k) * inter (ga (kt k) 0) (fun x => pm i x * pm j x) fun x => pm i' x * pm j' x
  simp only [pm, pr_mul]; rw [inter_pr (add_pos (pA_pos _) (pA_pos _)) (add_pos (pA_pos _) (pA_pos _)) (kt0 k)]
  --> ⊢ … = (kU k + kw k) * (G2 (pa i + pa j) (pA i + pA j) 0 0 (pa i' + pa j') (pA i' + pA j') 0 0 (kt k) * G2 (pb i + pb j) (pA i + pA j) (pB i + pB j) (pC i + pC j) (pb i' + pb j') (pA i' + pA j') (pB i' + pB j') (pC i' + pC j') (kt k) * G2 (pc i + pc j) (pA i + pA j) 0 0 (pc i' + pc j') (pA i' + pA j') 0 0 (kt k))
  simp only [Y, of_one h, of_one h', mul_assoc]
lemma tE_eq (H : Et.Facts) {p q r s} (hp : p<MT) (hq : q<MT) (hr : r<MT) (hs : s<MT) :
    tE p q r s = inter tK (fun x => tO p x*tO q x) (fun x => tO r x*tO s x) := by
  have e (p q) : (fun x => tO p x*tO q x) = fun x => ∑ t ∈ range (tlen p), tc p t*∑ s ∈ range (tlen q), tc q s*(pm (ti p t) x*pm (ti q s) x) := by
    ext x; simp only [tO, sf]; rw [sum_mul]; simp only [mul_sum]; scon t ht; scon s hs; /-> hs✝ : s✝ < MT;  x : Space;  t : ℕ;  ht : t ∈ range (tlen p);  hs : s ∈ range (tlen q)  ⊢ tc p t * pm (ti p t) x * (tc q s * pm (ti q s) x) = tc p t * (tc q s * (pm (ti p t) x * pm (ti q s) x)) -/ ring
  have W (a b) (ha : tp1 a<MT ∧ tp2 a<MT) (hb : tp1 b<MT ∧ tp2 b<MT) : tW a b = inter tK (fun x => tO (tp1 a) x*tO (tp2 a) x) (fun x => tO (tp1 b) x*tO (tp2 b) x) := by
    refine (memo _ _ _ (tWd a)).trans ?_
    --> ⊢ tWd a b = inter tK (fun x => tO (tp1 a) x * tO (tp2 a) x) fun x => tO (tp1 b) x * tO (tp2 b) x
    rw [e (tp1 b), inter_r tK_t (by intro; fun_prop) (by fun_prop), tWd]; scon t ht; congr 1
    --> t : ℕ;  ht : t ∈ range (tlen (tp1 b))
    --> ⊢ ∑ s ∈ range (tlen (tp2 b)), tc (tp2 b) s * tH a (tun (ti (tp1 b) t - NT) (ti (tp2 b) s - NT)) = inter tK … fun x => ∑ s ∈ range (tlen (tp2 b)), tc (tp2 b) s * (pm (ti (tp1 b) t) x * pm (ti (tp2 b) s) x)
    rw [inter_r tK_t (by intro; fun_prop) (by fun_prop)]; scon s hs; congr 1
    --> hs✝ : s✝ < MT;  hs : s ∈ range (tlen (tp2 b))
    --> ⊢ … = inter tK … fun x => pm (ti (tp1 b) t) x * pm (ti (tp2 b) s) x
    refine (memo _ _ _ (tHd a)).trans ?_
    --> ⊢ tHd a (tun (ti (tp1 b) t - NT) (ti (tp2 b) s - NT)) = inter tK (fun x => tO (tp1 a) x * tO (tp2 a) x) fun x => pm (ti (tp1 b) t) x * pm (ti (tp2 b) s) x
    rw [e, inter_l tK_t (by intro; fun_prop) (by fun_prop), tHd]; scon t' ht'; congr 1
    --> t' : ℕ;  ht' : t' ∈ range (tlen (tp1 a))
    --> ⊢ tQQ (ti (tp1 a) t' - NT) (tp2 a) … = inter tK (fun x => ∑ s ∈ range (tlen (tp2 a)), tc (tp2 a) s * (pm (ti (tp1 a) t') x * pm (ti (tp2 a) s) x)) …
    have Q (i q v) : tQQ i q v = ∑ t ∈ range (tlen q), tc q t*tJ (tun i (ti q t-NT)) v := by
      unfold tQQ; split_ifs with h
      --> h : tri (trid i q) = i ∧ trq (trid i q) = q
      --> ⊢ tQ (trid i q) v = ∑ t ∈ range (tlen q), tc q t * tJ (tun i (ti q t - NT)) v
      · refine (memo _ _ _ (tQd _)).trans ?_; /-> ⊢ tQd (trid i q) v = ∑ t ∈ range (tlen q), tc q t * tJ (tun i (ti q t - NT)) v -/ rw [tQd, h.1, h.2]
      --> h : ¬(tri (trid i q) = i ∧ trq (trid i q) = q)
      --> ⊢ … = ∑ t ∈ range (tlen q), tc q t * tJ (tun i (ti q t - NT)) v
      · rfl
    rw [inter_l tK_t (by intro; fun_prop) (by fun_prop), Q]; scon s' hs'; congr 1
    --> s' : ℕ;  hs' : s' ∈ range (tlen (tp2 a))
    --> ⊢ tJ (tun (ti (tp1 a) t' - NT) (ti (tp2 a) s' - NT)) … = inter tK (fun x => pm (ti (tp1 a) t') x * pm (ti (tp2 a) s') x) …
    rw [mem_range] at *
    --> ht : t < tlen (tp1 b);  hs : s < tlen (tp2 b);  ht' : t' < tlen (tp1 a);  hs' : s' < tlen (tp2 a)
    exact tJ_eq (H.1 _ ha.1 _ ha.2 _ ht' _ hs') (H.1 _ hb.1 _ hb.2 _ ht _ hs)
  have P {p q} (hp : p<MT) (hq : q<MT) : (tp1 (tpi p q)<MT ∧ tp2 (tpi p q)<MT) ∧ (fun x => tO (tp1 (tpi p q)) x*tO (tp2 (tpi p q)) x) = fun x => tO p x*tO q x := by
    rcases H.2.1 p hp q hq with h|h <;> simp [h.1, h.2, hp, hq, mul_comm]
  have a := P hp hq; have b := P hr hs
  --> a : (tp1 (tpi p q) < MT ∧ tp2 (tpi p q) < MT) ∧ (fun x => tO (tp1 (tpi p q)) x * tO (tp2 (tpi p q)) x) = fun x => tO p x * tO q x
  --> b : (tp1 (tpi r s) < MT ∧ tp2 (tpi r s) < MT) ∧ (fun x => tO (tp1 (tpi r s)) x * tO (tp2 (tpi r s)) x) = fun x => tO r x * tO s x
  rw [tE, W _ _ a.1 b.1, W _ _ b.1 a.1, a.2, b.2, inter_c tK_t (gk_neg _ _ _) (by fun_prop) (by fun_prop), ite_self]
end BH
end
end

-- Module Up
def Up.Facts : Prop :=
  (∀ «i» : ℕ, «i» < Numerics.«MT» → (((0 : ℝ) < (Numerics.«tGW» «i» «i»)) ∧ ((((Numerics.«tlo» «i») + (Numerics.«tlen» «i»)) ≤ Numerics.«TP») ∧ (∀ «p» : ℕ, «p» < Numerics.«TP» → ((((Numerics.«tlo» «i») ≤ «p») ∧ («p» < ((Numerics.«tlo» «i») + (Numerics.«tlen» «i»)))) ∨ … (the rest restates the numerics in Lean)
section
noncomputable section
namespace BH
open QM Numerics Finset Real
abbrev MM := molecule 6 3 nuclei
lemma ndist (a b : ℝ) : ‖ce a-ce b‖ = |a-b| := by
  rw [← sq_eq_sq₀ (norm_nonneg _) (abs_nonneg _), dsq]; /-> ⊢ (ce a).ofLp 0 ^ 2 + ((ce a).ofLp 1 - b) ^ 2 + (ce a).ofLp 2 ^ 2 = |a - b| ^ 2 -/ simp [ce]
def VC (x : Space) : ℝ := 4/‖x-ce 0‖+1/‖x-ce 2.507‖+1/‖x-ce (-2.507)‖
lemma pot_eq (x) : MM.potential x = 8.5/2.507-∑ i, VC (x i)+∑ i, ∑ j ∈ Iio i, 1/‖x i-x j‖ := by
  have : nuclei = [(4,ce 0),(1,ce 2.507),(1,ce (-2.507))] := rfl
  simp only [MM, molecule, this, coulomb, nuclearRepulsion, List.map, List.sum_cons, List.sum_nil, ndist, sum_sub_distrib, VC, add_zero, add_assoc]
  --> ⊢ ∑ x_1, ∑ j < x_1, 1 / ‖x x_1 - x j‖ - ∑ x_1, (4 / ‖x x_1 - ce 0‖ + (1 / ‖x x_1 - ce 2.507‖ + 1 / ‖x x_1 - ce (-2.507)‖)) + (4 * 1 / |0 - 2.507| + (4 * 1 / |0 - -2.507| + 1 * 1 / |2.507 - -2.507|)) = 8.5 / 2.507 - ∑ i, (4 / ‖x i - ce 0‖ + (1 / ‖x i - ce 2.507‖ + 1 / ‖x i - ce (-2.507)‖)) + ∑ x_1, ∑ j < x_1, 1 / ‖x x_1 - x j‖
  norm_num; /-> ⊢ ∑ x_1, ∑ x_2 < x_1, ‖x x_1 - x x_2‖⁻¹ - ∑ x_1, (4 / ‖x x_1‖ + (‖x x_1 - ce (2507 / 1000)‖⁻¹ + ‖x x_1 - ce (-(2507 / 1000))‖⁻¹)) + 8500 / 2507 = 8500 / 2507 - ∑ x_1, (4 / ‖x x_1‖ + (‖x x_1 - ce (2507 / 1000)‖⁻¹ + ‖x x_1 - ce (-(2507 / 1000))‖⁻¹)) + ∑ x_1, ∑ x_2 < x_1, ‖x x_1 - x x_2‖⁻¹ -/ ring
lemma dkap (x : ℝ) : x/1.00006 = x*(100000/100006) := by norm_num; /-> ⊢ x / (50003 / 50000) = x * (50000 / 50003) -/ ring
def vt (x : Space) : ℝ := ∑ n ∈ range 3, -cz n/1.00006*gv kL2 (cy n) x
@[fun_prop] lemma vt_t : Tempered vt := by unfold vt; /-> ⊢ Tempered fun x => ∑ n ∈ range 3, -cz n / 1.00006 * gv kL2 (cy n) x -/ fun_prop
def MT' : Particles 6 := ⟨fun _ => 1, fun x => 8.5/2.507/1.00006+∑ i, vt (x i)+∑ i, ∑ j ∈ Iio i, tK (x i-x j)/1.00006, Pauli 3⟩
lemma MT_w : Weight MT'.potential := by simp only [MT']; /-> ⊢ Weight fun x => 8.5 / 2.507 / 1.00006 + ∑ i, vt (x i) + ∑ i, ∑ j < i, tK (x i - x j) / 1.00006 -/ fun_prop
lemma MM_w : Weight MM.potential := (regular_molecule 6 3 nuclei).weight
lemma ae_nuc (y) : ∀ᵐ x : Config 6, ∀ i, 0<‖x i-ce y‖ := ae_all_iff.2 fun i => by
  --> ⊢ ∀ᵐ (a : Config 6), 0 < ‖a i - ce y‖
  filter_upwards [ae_particle (volume.ae_ne (ce y)) i] with x h; /-> x : Config 6;  h : x i ≠ ce y  ⊢ 0 < ‖x i - ce y‖ -/ exact norm_pos_iff.2 (sub_ne_zero.2 h)
lemma MT_ge (P : Pw.Facts) {ψ} (h : Test ψ) : MM.energy ψ ≤ 1.00006*MT'.energy ψ := by
  have w1 := MT_w; have w2 := MM_w
  --> w1 : Weight MT'.potential;  w2 : Weight MM.potential
  have a : ∫ x, MM.potential x*ψ x^2 ≤ ∫ x, 1.00006*(MT'.potential x*ψ x^2)+0.0000015*∑ i, ∑ j ∈ Iio i, 1/‖x i-x j‖^2*ψ x^2 := by
    refine integral_mono_ae (by fun_prop) (by fun_prop) ?_
    --> ⊢ (fun x => MM.potential x * ψ x ^ 2) ≤ᵐ[volume] fun x => …
    filter_upwards [ae_distinct, ae_nuc 0, ae_nuc 2.507, ae_nuc (-2.507)] with x d n0 n1 n2
    --> x : Fin 6 → Space;  d : ∀ (i j : Fin 6), i ≠ j → x i ≠ x j;  n0 : ∀ (i : Fin 6), 0 < ‖x i - ce 0‖
    --> n1 : ∀ (i : Fin 6), 0 < ‖x i - ce 2.507‖;  n2 : ∀ (i : Fin 6), 0 < ‖x i - ce (-2.507)‖
    --> ⊢ MM.potential x * ψ x ^ 2 ≤ …
    simp only [← sum_mul, ← mul_assoc, ← add_mul]; refine mul_le_mul_of_nonneg_right ?_ (sq_nonneg _)
    --> ⊢ MM.potential x ≤ 1.00006 * MT'.potential x + 15e-7 * ∑ i, ∑ i_1 < i, 1 / ‖x i - x i_1‖ ^ 2
    have a : ∑ i, -VC (x i) ≤ ∑ i, 1.00006*vt (x i) := sum_le_sum fun i _ => by
      --> i : Fin 6;  x✝ : i ∈ univ  ⊢ -VC (x i) ≤ 1.00006 * vt (x i)
      have := (pw P (n0 i)).b; have := (pw P (n1 i)).b; have := (pw P (n2 i)).b
      --> this✝¹ : gs kL2 ‖x i - ce 0‖ ≤ 1 / ‖x i - ce 0‖
      --> this✝ : gs kL2 ‖x i - ce 2.507‖ ≤ 1 / ‖x i - ce 2.507‖
      --> this : gs kL2 ‖x i - ce (-2.507)‖ ≤ 1 / ‖x i - ce (-2.507)‖
      simp [vt, VC, sum_range_succ, cz, cy, gv_eq, div_eq_mul_inv] at *; linarith
    have b : ∑ i, ∑ j ∈ Iio i, 1/‖x i-x j‖ ≤ ∑ i, ∑ j ∈ Iio i, (tK (x i-x j)+0.0000015*(1/‖x i-x j‖^2)) := sum_le_sum fun i _ => sum_le_sum fun j hj => by
      --> i : Fin 6;  x✝ : i ∈ univ;  j : Fin 6;  hj : j ∈ Iio i
      --> ⊢ 1 / ‖x i - x j‖ ≤ tK (x i - x j) + 15e-7 * (1 / ‖x i - x j‖ ^ 2)
      refine (pw P (norm_pos_iff.2 (sub_ne_zero.2 (d i j (mem_Iio.1 hj).ne')))).a.trans_eq ?_
      --> ⊢ gs kU ‖x i - x j‖ + gs kw ‖x i - x j‖ + 15e-7 / ‖x i - x j‖ ^ 2 = …
      simp [tK, gk, ga, gs, add_mul, sum_add_distrib, div_eq_mul_inv]
    simp only [sum_add_distrib, ← mul_sum, sum_neg_distrib] at a b
    --> a : -∑ x_1, VC (x x_1) ≤ 1.00006 * ∑ i, vt (x i)
    --> b : ∑ i, ∑ j < i, 1 / ‖x i - x j‖ ≤ ∑ x_1, ∑ x_2 < x_1, tK (x x_1 - x x_2) + 15e-7 * ∑ i, ∑ i_1 < i, 1 / ‖x i - x i_1‖ ^ 2
    rw [pot_eq]; simp only [MT', ← sum_div]; simp only [dkap]; /-> ⊢ 8.5 / 2.507 - ∑ i, VC (x i) + ∑ i, ∑ j < i, 1 / ‖x i - x j‖ ≤ 1.00006 * (8.5 / 2.507 * (100000 / 100006) + ∑ i, vt (x i) + (∑ i, ∑ i_1 < i, tK (x i - x i_1)) * (100000 / 100006)) + … -/ linarith
  ilin at a
  --> a : … ≤ (1.00006 * ∫ (a : Fin 6 → Space), MT'.potential a * ψ a ^ 2) + 15e-7 * ∑ x, ∑ i < x, ∫ (a : Fin 6 → Space), 1 / ‖a x - a i‖ ^ 2 * ψ a ^ 2
  have b : ∑ i, ∑ j ∈ Iio i, ∫ x, 1/‖x i-x j‖^2*ψ x^2 ≤ ∑ i, 20*∫ x, gradSqOf i ψ x := sum_le_sum fun i _ => by
    --> i : Fin 6;  x✝ : i ∈ univ
    --> ⊢ ∑ j < i, ∫ (x : Fin 6 → Space), 1 / ‖x i - x j‖ ^ 2 * ψ x ^ 2 ≤ 20 * ∫ (x : Config 6), gradSqOf i ψ x
    refine (sum_le_sum fun j hj => hardy_pair h (mem_Iio.1 hj).ne').trans ?_
    --> ⊢ ∑ i_1 < i, 4 * ∫ (x : Config 6), gradSqOf i ψ x ≤ 20 * ∫ (x : Config 6), gradSqOf i ψ x
    have : 0 ≤ ∫ x, gradSqOf i ψ x := by unfold gradSqOf; /-> ⊢ 0 ≤ ∫ (x : Config 6), ∑ k, pd (unitOf i k) ψ x ^ 2 -/ positivity
    have k : ((i:ℕ):ℝ) ≤ 5 := by exact_mod_cast i.is_le
    simp; /-> ⊢ ↑↑i * (4 * ∫ (x : Config 6), gradSqOf i ψ x) ≤ 20 * ∫ (x : Config 6), gradSqOf i ψ x -/ nlinarith
  rw [energy_eq w1 h.trial, energy_eq w2 h.trial]
  --> ⊢ ∑ i, (∫ (x : Config 6), gradSqOf i ψ x) / (2 * MM.mass i) + ∫ (x : Fin 6 → Space), MM.potential x * ψ x ^ 2 ≤ 1.00006 * (∑ i, (∫ (x : Config 6), gradSqOf i ψ x) / (2 * MT'.mass i) + ∫ (x : Fin 6 → Space), MT'.potential x * ψ x ^ 2)
  simp only [show ∀ i, MM.mass i = 1 from fun _ => rfl, show ∀ i, MT'.mass i = 1 from fun _ => rfl, ← sum_div, ← mul_sum] at b ⊢; /-> b : … ≤ 20 * ∑ i, ∫ (x : Config 6), gradSqOf i ψ x  ⊢ (∑ i, ∫ (x : Config 6), gradSqOf i ψ x) / (2 * 1) + … ≤ 1.00006 * ((∑ i, ∫ (x : Config 6), gradSqOf i ψ x) / (2 * 1) + …) -/ linarith
lemma t_orb (H : Up.Facts) : Orbitals MT tO := by
  have O := orbitals_of_gramSchmidt (M := TP) (n := MT) (b := fun p => pm (tp p)) (U := tU) (fun _ _ => pm_tr _) tS tC tGW
    (fun p _ q _ => by rw [← ps0]; exact Sp_eq (by simpa using pA_pos) ..) (fun j _ i h => by rw [tGW, if_pos h]; rfl) (fun i p => by rw [tU]) (fun i h => (H.1 i h).1)
  --> O : Orbitals MT (combine TP (fun p => pm (tp p)) tU)
  have e (i) (h : i<MT) : tO i = combine TP (fun p => pm (tp p)) tU i := by
    obtain ⟨-,a,b⟩ := H.1 i h
    --> a : tlo i + tlen i ≤ TP;  b : ∀ p < TP, tlo i ≤ p ∧ p < tlo i + tlen i ∨ tU i p = 0
    ext x; rw [combine, ← sum_subset (s₁ := Ico (tlo i) (tlo i+tlen i)) (by intro p; simp; omega) (fun p hp n => by rw [(b p (mem_range.1 hp)).resolve_left (by rwa [mem_Ico] at n), zero_mul]), sum_Ico_eq_sum_range, Nat.add_sub_cancel_left]; /-> x : Space  ⊢ tO i x = ∑ k ∈ range (tlen i), tU i (tlo i + k) * pm (tp (tlo i + k)) x -/ rfl
  exact ⟨fun _ _ => tO_t _, fun i hi j hj => by rw [e i hi, e j hj, O.overlap i hi j hj]⟩
lemma th_eq (p q) : form₁ vt (tO p) (tO q) = th p q := by
  unfold tO sf; rw [form₁_sum_sum (by fun_prop) _ _ _ _ (fun _ _ => pm_tr _) (fun _ _ => pm_tr _), th]; scon t ht; scon s hs; congr 2
  --> t : ℕ;  ht : t ∈ range (tlen p);  s : ℕ;  hs : s ∈ range (tlen q)
  --> ⊢ form₁ vt (pm (ti p t)) (pm (ti q s)) = thp (tlo p + t) (tlo q + s)
  have pos : ∀ i, 0<pA i+0 := by simpa using pA_pos
  rw [form₁_eq (by fun_prop) (pm_tr _) (pm_tr _)]; simp only [vt, sum_mul, mul_assoc]; ilin
  --> ⊢ ∑ k, (∫ (x : Space), pd (unit k) (pm (ti p t)) x * pd (unit k) (pm (ti q s)) x) / 2 + ∑ x ∈ range 3, -cz x / 1.00006 * ∫ (a : Space), gv kL2 (cy x) a * (pm (ti p t) a * pm (ti q s) a) = thp (tlo p + t) (tlo q + s)
  simp only [thp, ← Tp_eq pos, ← Vp_eq pos, ps0, ti]
def dS (D i j : ℕ) : Finset ℕ := ((range 6).filter fun k => k≠i ∧ k≠j).image (od D)
def dA (D : ℕ) : Finset ℕ := (range 6).image (od D)
def DOk (D : ℕ) : Prop := (∀ i<6, od D i<2*MT) ∧ ∀ i<6, ∀ j<6, od D i = od D j → i=j
section
open CI
variable {D E i j k l : ℕ}
lemma DOk.inj (h : DOk D) (p : ℕ → Prop) [DecidablePred p] : Set.InjOn (od D) ((range 6).filter p) := fun a ha b hb => h.2 a (by simp_all) b (by simp_all)
lemma DOk.inj' (h : DOk D) : Set.InjOn (od D) (range 6) := fun a ha b hb => h.2 a (by simp_all) b (by simp_all)
lemma dA_eq : dA D = dS D 6 6 := by unfold dA dS; /-> ⊢ image (od D) (range 6) = image (od D) ({k ∈ range 6 | k ≠ 6 ∧ k ≠ 6}) -/ congr 1
lemma DOk.sub (h : DOk D) : dS D i j ⊆ range (2*MT) := by
  intro p hp; obtain ⟨k,hk,rfl⟩ := mem_image.1 hp; /-> k : ℕ;  hk : k ∈ {k ∈ range 6 | k ≠ i ∧ k ≠ j};  hp : od D k ∈ dS D i j  ⊢ od D k ∈ range (2 * MT) -/ exact mem_range.2 (h.1 k (by simp_all))
lemma DOk.code (h : DOk D) : tcode D i j = (∑ p ∈ dS D i j, 2^p : ℕ) := by rw [dS, sum_image (h.inj _), sum_filter]; /-> ⊢ tcode D i j = ↑(∑ a ∈ range 6, if a ≠ i ∧ a ≠ j then 2 ^ od D a else 0) -/ simp [tcode]
lemma DOk.hash (h : DOk D) : thash D i j = ∑ p ∈ dS D i j, p^6 := by rw [dS, sum_image (h.inj _), sum_filter]; /-> ⊢ thash D i j = ∑ a ∈ range 6, if a ≠ i ∧ a ≠ j then od D a ^ 6 else 0 -/ rfl
lemma code_iff (h : DOk D) (g : DOk E) : tcode D i j = tcode E k l ↔ dS D i j = dS E k l := by
  rw [h.code, g.code, Nat.cast_inj]; /-> ⊢ ∑ p ∈ dS D i j, 2 ^ p = ∑ p ∈ dS E k l, 2 ^ p ↔ dS D i j = dS E k l -/ exact (geomSum_injective le_rfl).eq_iff
lemma dot_b (h : DOk D) (g : DOk E) : dot (2*MT) (basis (dS D i j)) (basis (dS E k l)) = if tcode D i j = tcode E k l then 1 else 0 := by
  rw [dot_basis h.sub]; /-> ⊢ basis (dS E k l) (dS D i j) = if tcode D i j = tcode E k l then 1 else 0 -/ simp only [code_iff h g, basis, Pi.single_apply]
lemma DOk.a1 (h : DOk D) (hi : i<6) : ann (od D i) (basis (dA D)) = tph D i • basis (dS D i i) := by
  rw [ann_basis, if_pos (by simp [dA]; exact ⟨i,hi,rfl⟩)]; congr 1
  --> ⊢ phase (od D i) (dA D) = tph D i
  · rw [phase, dA, prod_image h.inj']; /-> ⊢ (∏ x ∈ range 6, if od D x < od D i then -1 else 1) = tph D i -/ simp [tph]
  --> ⊢ basis ((dA D).erase (od D i)) = basis (dS D i i)
  · congr 1; ext p; have := h.2; simp [dA, dS]; /-> p : ℕ;  this : ∀ i < 6, ∀ j < 6, od D i = od D j → i = j  ⊢ (¬p = od D i ∧ ∃ a < 6, od D a = p) ↔ ∃ a, (a < 6 ∧ ¬a = i) ∧ od D a = p -/ grind
lemma DOk.a2 (h : DOk D) (hi : i<6) (hj : j<6) : ann (od D j) (ann (od D i) (basis (dA D))) = (if i≠j then tph2 D i j else 0) • basis (dS D i j) := by
  have := h.2
  --> this : ∀ i < 6, ∀ j < 6, od D i = od D j → i = j
  rw [h.a1 hi, map_smul, ann_basis]; by_cases e : i=j
  --> e : i = j
  --> ⊢ (tph D i • if od D j ∈ dS D i i then phase (od D j) (dS D i i) • basis ((dS D i i).erase (od D j)) else 0) = …
  · rw [if_neg (by simp [dS]; grind)]; /-> ⊢ tph D i • 0 = (if i ≠ j then tph2 D i j else 0) • basis (dS D i j) -/ simp [e]
  --> e : ¬i = j
  --> ⊢ (tph D i • if od D j ∈ dS D i i then phase (od D j) (dS D i i) • basis ((dS D i i).erase (od D j)) else 0) = …
  rw [if_pos (by simp [dS]; grind), if_pos e, smul_smul, tph2]; congr 2
  --> ⊢ phase (od D j) (dS D i i) = ∏ k ∈ range 6, if k ≠ i ∧ od D k < od D j then -1 else 1
  · rw [phase, dS, prod_image (h.inj _), prod_filter]; /-> ⊢ (∏ a ∈ range 6, if a ≠ i ∧ a ≠ i then if od D a < od D j then -1 else 1 else 1) = … -/ simp [ite_and]
  --> ⊢ (dS D i i).erase (od D j) = dS D i j
  · ext p; simp [dS]; /-> p : ℕ  ⊢ (¬p = od D j ∧ ∃ a, (a < 6 ∧ ¬a = i) ∧ od D a = p) ↔ ∃ a, (a < 6 ∧ ¬a = i ∧ ¬a = j) ∧ od D a = p -/ grind
lemma DOk.sum (h : DOk D) {F : ℕ → ℝ} (z : ∀ p, ann p (basis (dA D)) = 0 → F p = 0) : ∑ p ∈ range (2*MT), F p = ∑ i ∈ range 6, F (od D i) := by
  rw [← sum_image h.inj']; /-> ⊢ ∑ p ∈ range (2 * MT), F p = ∑ x ∈ image (od D) (range 6), F x -/ exact (sum_subset (s₁ := dA D) (dA_eq ▸ h.sub) fun p _ n => z p (by rw [ann_basis, if_neg n])).symm
def tH1 (D E : ℕ) : ℝ := ∑ i ∈ range 6, ∑ k ∈ range 6, if tcode D i i = tcode E k k then tph D i*tph E k*(if od D i%2 = od E k%2 then th (od D i/2) (od E k/2) else 0) else 0
lemma elem (T : Et.Facts) (h : DOk D) (g : DOk E) (c) : element (2*MT) (·%2) c (fun p q => form₁ vt (tO (p/2)) (tO (q/2))) (fun p q r s => ∫ y, ∫ z, (tO (p/2)*tO (q/2)) y*(tO (r/2)*tO (s/2)) z*(tK (y-z)/1.00006)) (basis (dA D)) (basis (dA E)) =
    c*dot (2*MT) (basis (dA D)) (basis (dA E))+(tH1 D E+tH2 D E/2) := by
  rw [element, add_assoc]; refine congrArg _ (congrArg₂ _ ?_ (congrArg (·/2) ?_))
  --> ⊢ ∑ p ∈ range (2 * MT), ∑ q ∈ range (2 * MT), (if p % 2 = q % 2 then form₁ vt (tO (p / 2)) (tO (q / 2)) else 0) * ((dot (2 * MT)) ((ann p) (basis (dA D)))) ((ann q) (basis (dA E))) = tH1 D E
  · rw [h.sum (by intro p z; simp [z]), tH1]; scon i hi; rw [g.sum (by intro p z; simp [z])]; scon k hk
    --> i : ℕ;  hi : i ∈ range 6;  k : ℕ;  hk : k ∈ range 6
    --> ⊢ (if od D i % 2 = od E k % 2 then form₁ vt (tO (od D i / 2)) (tO (od E k / 2)) else 0) * ((dot (2 * MT)) ((ann (od D i)) (basis (dA D)))) ((ann (od E k)) (basis (dA E))) = if tcode D i i = tcode E k k then tph D i * tph E k * if od D i % 2 = od E k % 2 then th (od D i / 2) (od E k / 2) else 0 else 0
    rw [mem_range] at *; simp only [h.a1 hi, g.a1 hk, map_smul, LinearMap.smul_apply, dot_b h g, th_eq, smul_eq_mul]; /-> hi : i < 6;  hk : k < 6  ⊢ (if od D i % 2 = od E k % 2 then th (od D i / 2) (od E k / 2) else 0) * (tph E k * (tph D i * if tcode D i i = tcode E k k then 1 else 0)) = … -/ split_ifs <;> ring
  --> ⊢ ∑ p ∈ range (2 * MT), ∑ q ∈ range (2 * MT), ∑ r ∈ range (2 * MT), ∑ s ∈ range (2 * MT), (if p % 2 = q % 2 ∧ r % 2 = s % 2 then … else 0) * ((dot (2 * MT)) ((ann r) ((ann p) (basis (dA D))))) ((ann s) ((ann q) (basis (dA E)))) = tH2 D E
  · rw [h.sum (by intro p z; simp [z]), tH2]; scon i hi; rw [g.sum (by intro p z; simp [z])]; scon k hk
    --> i : ℕ;  hi : i ∈ range 6;  k : ℕ;  hk : k ∈ range 6  ⊢ (long)
    rw [h.sum (by intro p z; simp [ann_ann p (od D i), z])]; scon j hj; rw [g.sum (by intro p z; rw [ann_ann p]; simp [z])]; scon l hl
    --> j : ℕ;  hj : j ∈ range 6;  l : ℕ;  hl : l ∈ range 6  ⊢ (long)
    rw [mem_range] at *
    --> hi : i < 6;  hk : k < 6;  hj : j < 6;  hl : l < 6  ⊢ (long)
    have := h.1 i hi; have := h.1 j hj; have := g.1 k hk; have := g.1 l hl
    --> this✝² : od D i < 2 * MT;  this✝¹ : od D j < 2 * MT;  this✝ : od E k < 2 * MT;  this : od E l < 2 * MT
    --> ⊢ (long)
    rw [tE_eq T (by omega) (by omega) (by omega) (by omega)]
    simp only [h.a2 hi hj, g.a2 hk hl, map_smul, LinearMap.smul_apply, dot_b h g, smul_eq_mul, inter, Pi.mul_apply, ← mul_div_assoc, integral_div]
    by_cases a : i=j; /-> a : i = j  ⊢ (long) -/ · simp [a]
    --> a : ¬i = j  ⊢ (long)
    by_cases b : k=l; /-> b : k = l  ⊢ (long) -/ · simp [b]
    --> b : ¬k = l  ⊢ (long)
    simp only [ne_eq, a, b, not_false_eq_true, true_and, if_true]; split_ifs <;> ring
lemma tEs_eq : tEs 0 = tEn 0 := by
  unfold tEs tEn tH2 tE tW tWt tWd tH tHt tHd tQQ tQ tQt tQd tJ tJt tJd tXX tX tXt tXd
  with_reducible rfl
lemma upper (P : Pw.Facts) (T : Et.Facts) (H : Up.Facts) : MM.groundEnergy < pv 2 := by
  have O := SpinOrbitals.interleave (φ := fun _ => tO) fun _ _ => t_orb H
  --> O : CI.SpinOrbitals (2 * MT) (fun x => x % 2) fun p => tO (p / 2)
  obtain ⟨-,h2,h3,h4,-⟩ := H
  --> h2 : ∀ D < ND, (∀ i < 6, od D i < 2 * MT ∧ ∀ j < 6, i = j ∨ od D i ≠ od D j) ∧ (∑ i ∈ range 6, if od D i % 2 = 0 then 1 else 0) = 3 ∧ (∑ i ∈ range 6, if od D i % 2 = 1 then 1 else 0) = 3
  --> h3 : ∀ D < ND, ∀ E < ND, D = E ∨ tcode D 6 6 ≠ tcode E 6 6
  --> h4 : 1.00006 * tEs 0 < (pv 2 - 8.5 / 2.507) * ∑ D ∈ range ND, cv D * cv D
  have ok {D} (h : D ∈ range ND) : DOk D := have k := (h2 D (mem_range.1 h)).1; ⟨fun i hi => (k i hi).1, fun i hi j hj e => ((k i hi).2 j hj).resolve_right (not_not.2 e)⟩
  have S : ∑ D ∈ range ND, cv D • basis (dA D) ∈ sector (2*MT) (·%2) 3 3 := Submodule.sum_mem _ fun D h => Submodule.smul_mem _ _ (basis_mem ⟨dA_eq ▸ (ok h).sub, by rw [dA, card_image_of_injOn (ok h).inj']; rfl, by
    --> D : ℕ;  h : D ∈ range ND  ⊢ #({p ∈ dA D | p % 2 = 0}) = 3 ∧ #({p ∈ dA D | p % 2 = 1}) = 3
    simp only [card_filter, dA, sum_image (ok h).inj']; /-> ⊢ (∑ x ∈ range 6, if od D x % 2 = 0 then 1 else 0) = 3 ∧ (∑ x ∈ range 6, if od D x % 2 = 1 then 1 else 0) = 3 -/ exact (h2 D (mem_range.1 h)).2⟩)
  have A : AtLeast MT' (MM.groundEnergy/1.00006) := fun ψ t p => by
    --> ψ : (Fin 6 → Space) → ℝ;  t : Test ψ;  p : MT'.Allowed ψ
    --> ⊢ MM.groundEnergy / 1.00006 * ∫ (x : Fin 6 → Space), ψ x ^ 2 ≤ MT'.energy ψ
    rw [dkap]; /-> ⊢ MM.groundEnergy * (100000 / 100006) * ∫ (x : Fin 6 → Space), ψ x ^ 2 ≤ MT'.energy ψ -/ linarith [(regular_molecule 6 3 nuclei).le_groundEnergy_iff.1 le_rfl ψ t p, MT_ge P t]
  have B := A.admits MT_w ((smoothable_pauli 3).admits (trial_wave (up := 3) (v := ∑ D ∈ range ND, cv D • basis (dA D)) O) pauli_wave)
  --> B : MM.groundEnergy / 1.00006 * ∫ (x : Config 6), wave 6 3 (2 * MT) (fun x => x % 2) (fun p => tO (p / 2)) (∑ D ∈ range ND, cv D • basis (dA D)) x ^ 2 ≤ MT'.energy (wave 6 3 (2 * MT) (fun x => x % 2) (fun p => tO (p / 2)) (∑ D ∈ range ND, cv D • basis (dA D)))
  have d {D E} (h : D ∈ range ND) (g : E ∈ range ND) : dot (2*MT) (basis (dA D)) (basis (dA E)) = if D=E then 1 else 0 := by
    rw [dA_eq, dA_eq, dot_b (ok h) (ok g)]; have := h3 D (mem_range.1 h) E (mem_range.1 g); by_cases e : D=E; simp [e]; /-> this : D = E ∨ tcode D 6 6 ≠ tcode E 6 6;  e : ¬D = E  ⊢ (if tcode D 6 6 = tcode E 6 6 then 1 else 0) = if D = E then 1 else 0 -/ simp [e, this.resolve_left e]
  simp only [sq] at B
  --> B : MM.groundEnergy / 1.00006 * ∫ (x : Config 6), … * wave 6 3 (2 * MT) (fun x => x % 2) (fun p => tO (p / 2)) … x ≤ MT'.energy (wave 6 3 (2 * MT) (fun x => x % 2) (fun p => tO (p / 2)) (∑ D ∈ range ND, cv D • basis (dA D)))
  rw [← form_self, overlap_wave O rfl S S, element_wave (elements_form (S := MT') (fun _ => rfl) (v := vt) (c := 8.5/2.507/1.00006) (w := fun y z => tK (y-z)/1.00006) ⟨fun _ => rfl, fun y z => by rw [tK, gk_neg], by fun_prop, by intros; fun_prop⟩) O rfl S S, element_sum] at B
  --> B : MM.groundEnergy / 1.00006 * ((dot (2 * MT)) …) … ≤ ∑ i ∈ range ND, ∑ j ∈ range ND, cv i * element (2 * MT) (fun x => x % 2) (8.5 / 2.507 / 1.00006) (fun p q => form₁ vt (tO (p / 2)) (tO (q / 2))) (fun p q r s => ∫ (y : Space) (z : Space), (tO (p / 2) * tO (q / 2)) y * (tO (r / 2) * tO (s / 2)) z * (tK (y - z) / 1.00006)) (basis (dA i)) (basis (dA j)) * cv j
  have n : dot (2*MT) (∑ D ∈ range ND, cv D • basis (dA D)) (∑ D ∈ range ND, cv D • basis (dA D)) = ∑ D ∈ range ND, cv D*cv D := by
    simp only [map_sum, map_smul, LinearMap.sum_apply, LinearMap.smul_apply, smul_eq_mul]; scon D h; rw [sum_congr rfl fun E g => by rw [d g h]]; /-> D : ℕ;  h : D ∈ range ND  ⊢ (cv D * ∑ E ∈ range ND, cv E * if E = D then 1 else 0) = cv D * cv D -/ simp [mem_range.1 h]
  have e : tEs 0 = ∑ D ∈ range ND, cv D*∑ E ∈ range ND, cv E*(tH1 D E+tH2 D E/2) := by
    rw [tEs_eq, tEn]; scon D h; refine congrArg (cv D*·) ?_; scon E g; refine congrArg (cv E*·) ?_
    --> D : ℕ;  h : D ∈ range ND;  E : ℕ;  g : E ∈ range ND
    --> ⊢ (if 0 < ∑ i ∈ range 6, ∑ j ∈ range 6, ∑ k ∈ range 6, ∑ l ∈ range 6, if thash D i j = thash E k l then 1 else 0 then (∑ i ∈ range 6, ∑ k ∈ range 6, if tcode D i i = tcode E k k then tph D i * tph E k * if od D i % 2 = od E k % 2 then th (od D i / 2) (od E k / 2) else 0 else 0) + tH2 D E / 2 else 0) = tH1 D E + tH2 D E / 2
    split_ifs with z; /-> z : 0 < ∑ i ∈ range 6, ∑ j ∈ range 6, ∑ k ∈ range 6, ∑ l ∈ range 6, if thash D i j = thash E k l then 1 else 0  ⊢ … = tH1 D E + tH2 D E / 2 -/ rw [tH1]
    --> z : ¬0 < ∑ i ∈ range 6, ∑ j ∈ range 6, ∑ k ∈ range 6, ∑ l ∈ range 6, if thash D i j = thash E k l then 1 else 0
    --> ⊢ 0 = tH1 D E + tH2 D E / 2
    have k (i) (hi : i ∈ range 6) (j) (hj : j ∈ range 6) (k) (hk : k ∈ range 6) (l) (hl : l ∈ range 6) : ¬tcode D i j = tcode E k l := fun e => by
      --> i : ℕ;  hi : i ∈ range 6;  j : ℕ;  hj : j ∈ range 6;  k : ℕ;  hk : k ∈ range 6;  l : ℕ
      --> hl : l ∈ range 6;  e : tcode D i j = tcode E k l  ⊢ False
      simp only [not_lt, Nat.le_zero, sum_eq_zero_iff] at z
      --> z : ∀ i ∈ range 6, ∀ i_1 ∈ range 6, ∀ i_2 ∈ range 6, ∀ i_3 ∈ range 6, (if thash D i i_1 = thash E i_2 i_3 then 1 else 0) = 0
      simpa [(ok h).hash, (ok g).hash, (code_iff (ok h) (ok g)).1 e] using z i hi j hj k hk l hl
    rw [tH1, tH2, sum_eq_zero fun i hi => sum_eq_zero fun j hj => if_neg (k i hi i hi j hj j hj), sum_eq_zero fun i hi => sum_eq_zero fun a ha => sum_eq_zero fun j hj => sum_eq_zero fun l hl => if_neg fun e => k i hi j hj a ha l hl e.2.2]; /-> ⊢ 0 = 0 + 0 / 2 -/ simp
  have C : _ ≤ 8.5/2.507/1.00006*(∑ D ∈ range ND, cv D*cv D)+tEs 0 := B.trans_eq (by
    --> ⊢ ∑ i ∈ range ND, ∑ j ∈ range ND, cv i * element (2 * MT) (fun x => x % 2) (8.5 / 2.507 / 1.00006) (fun p q => form₁ vt (tO (p / 2)) (tO (q / 2))) (fun p q r s => ∫ (y : Space) (z : Space), (tO (p / 2) * tO (q / 2)) y * (tO (r / 2) * tO (s / 2)) z * (tK (y - z) / 1.00006)) (basis (dA i)) (basis (dA j)) * cv j = 8.5 / 2.507 / 1.00006 * ∑ D ∈ range ND, cv D * cv D + tEs 0
    rw [e, mul_sum, ← sum_add_distrib]; scon D h
    --> D : ℕ;  h : D ∈ range ND
    --> ⊢ ∑ j ∈ range ND, cv D * element (2 * MT) (fun x => x % 2) (8.5 / 2.507 / 1.00006) … … (basis (dA D)) (basis (dA j)) * cv j = 8.5 / 2.507 / 1.00006 * (cv D * cv D) + cv D * ∑ E ∈ range ND, cv E * (tH1 D E + tH2 D E / 2)
    rw [sum_congr rfl fun E g => by rw [elem T (ok h) (ok g), d h g, mul_add, add_mul], sum_add_distrib, mul_sum]; refine congrArg₂ _ ?_ ?_
    --> ⊢ ∑ x ∈ range ND, cv D * (8.5 / 2.507 / 1.00006 * if D = x then 1 else 0) * cv x = …
    · simp [mem_range.1 h]; /-> ⊢ cv D * (8.5 / 2.507 / 1.00006) * cv D = 8.5 / 2.507 / 1.00006 * (cv D * cv D) -/ ring
    --> ⊢ ∑ x ∈ range ND, cv D * (tH1 D x + tH2 D x / 2) * cv x = ∑ i ∈ range ND, cv D * (cv i * (tH1 D i + tH2 D i / 2))
    · scon E g; /-> E : ℕ;  g : E ∈ range ND  ⊢ cv D * (tH1 D E + tH2 D E / 2) * cv E = cv D * (cv E * (tH1 D E + tH2 D E / 2)) -/ ring)
  --> C : MM.groundEnergy / 1.00006 * ((dot (2 * MT)) (∑ D ∈ range ND, cv D • basis (dA D))) (∑ D ∈ range ND, cv D • basis (dA D)) ≤ 8.5 / 2.507 / 1.00006 * ∑ D ∈ range ND, cv D * cv D + tEs 0
  rw [n] at C; simp only [dkap] at C; generalize (8.5/2.507:ℝ) = c at *
  --> c : ℝ;  h4 : 1.00006 * tEs 0 < (pv 2 - c) * ∑ D ∈ range ND, cv D * cv D
  --> B : … ≤ ∑ i ∈ range ND, ∑ j ∈ range ND, cv i * element (2 * MT) (fun x => x % 2) (c / 1.00006) … … (basis (dA i)) (basis (dA j)) * cv j
  --> C : MM.groundEnergy * (100000 / 100006) * ∑ D ∈ range ND, cv D * cv D ≤ c * (100000 / 100006) * ∑ D ∈ range ND, cv D * cv D + tEs 0
  exact lt_of_mul_lt_mul_right (a := ∑ D ∈ range ND, cv D*cv D) (by linarith) (sum_nonneg fun _ _ => mul_self_nonneg _)
end
end BH
end
end

-- Module Nb
section
noncomputable section
namespace BH
set_option maxHeartbeats 500000
open QM Numerics Finset Real
lemma mk_r (B) {u v} (a : Trial u) (b : Trial v) : Integrable (mk B u v) := by unfold mk; /-> ⊢ Integrable (fun x => gradSq u x / 2 + gradSq v x / 2 + B * (u x * Dv v x - v x * Dv u x) + B ^ 2 / 8 * ((x.ofLp 0 ^ 2 + x.ofLp 1 ^ 2) * (u x ^ 2 + v x ^ 2))) volume -/ fun_prop
lemma hardyB {y B : ℝ} (h : y^2 ≤ 6.3) (hB : B^2 ≤ 0.0068^2) {u v : Space → ℝ} (hu : Test u) (hv : Test v) :
    (∫ x, 1/‖x-ce y‖^2*u x^2)+(∫ x, 1/‖x-ce y‖^2*v x^2) ≤ 9*(∫ x, mk B u v x)+(∫ x, u x^2)+∫ x, v x^2 := by
  have k {u : Space → ℝ} (hu : Test u) : ∫ x, 1/‖x-ce y‖^2*u x^2 ≤ 4.23*(∫ x, ga 0.009 y x*gradSq u x)+0.9*∫ x, u x^2 := by
    have t : Test fun x => ga 0.0045 y x*u x := ⟨ContDiff.mul (by unfold ga; simp only [dsq]; fun_prop) hu.1, hu.2.mul_left⟩
    have a := hardy t (ce y); simp only [mul_pow, ← ga_sq] at a
    --> a : ∫ (x : Space), 1 / ‖x - ce y‖ ^ 2 * (ga 9e-3 y x * u x ^ 2) ≤ 4 * ∫ (x : Space), gradSq (fun x => ga 45e-4 y x * u x) x
    have b := imsJ y hu.trial (hu.1.differentiable (by simp))
    --> b : ∫ (x : Space), gradSq (fun x => ga 45e-4 y x * u x) x ≤ (∫ (x : Space), ga 9e-3 y x * gradSq u x) + 27e-3 * ∫ (x : Space), ga 9e-3 y x * u x ^ 2
    have c : ∫ x, 1/‖x-ce y‖^2*u x^2+0.108*(ga 0.009 y x*u x^2) ≤ ∫ x, 1/‖x-ce y‖^2*(ga 0.009 y x*u x^2)+0.9*u x^2 := by
      refine integral_mono_ae (by fun_prop) (by fun_prop) ?_
      --> ⊢ (fun x => …) ≤ᵐ[volume] fun x => …
      filter_upwards [ae_r (ce y)] with x hx
      --> x : Space;  hx : 0 < ‖x - ce y‖
      --> ⊢ 1 / ‖x - ce y‖ ^ 2 * u x ^ 2 + 0.108 * (ga 9e-3 y x * u x ^ 2) ≤ 1 / ‖x - ce y‖ ^ 2 * (ga 9e-3 y x * u x ^ 2) + 0.9 * u x ^ 2
      have : (1-ga 0.009 y x)/‖x-ce y‖^2 ≤ 0.009 := by rw [div_le_iff₀ (by positivity), ga]; /-> ⊢ 1 - rexp (-9e-3 * ‖x - ce y‖ ^ 2) ≤ 9e-3 * ‖x - ce y‖ ^ 2 -/ linarith [add_one_le_exp (-0.009*‖x-ce y‖^2)]
      simp only [div_eq_mul_inv] at this ⊢; generalize (‖x-ce y‖^2)⁻¹ = q at *
      --> q : ℝ;  this : (1 - ga 9e-3 y x) * q ≤ 9e-3
      --> ⊢ 1 * q * u x ^ 2 + 0.108 * (ga 9e-3 y x * u x ^ 2) ≤ 1 * q * (ga 9e-3 y x * u x ^ 2) + 0.9 * u x ^ 2
      linarith [mul_le_mul_of_nonneg_right this (sq_nonneg (u x)), mul_le_mul_of_nonneg_right (ga_b y x).2 (sq_nonneg (u x)), sq_nonneg (u x)]
    have d : 0 ≤ ∫ x, ga 0.009 y x*gradSq u x := by unfold ga gradSq; /-> ⊢ 0 ≤ ∫ (x : Space), rexp (-9e-3 * ‖x - ce y‖ ^ 2) * ∑ k, pd (unit k) u x ^ 2 -/ positivity
    ilin at c; /-> c : (∫ (a : Space), 1 / ‖a - ce y‖ ^ 2 * u a ^ 2) + 0.108 * ∫ (a : Space), ga 9e-3 y a * u a ^ 2 ≤ (∫ (a : Space), 1 / ‖a - ce y‖ ^ 2 * (ga 9e-3 y a * u a ^ 2)) + 0.9 * ∫ (a : Space), u a ^ 2 -/ linarith
  have i := mk_r B hu.trial hv.trial
  --> i : Integrable (mk B u v) volume
  have a := integral_mono (μ := volume) (by fun_prop) (by fun_prop) (mk_ge h hB u v); ilin at a
  --> a : (0.47 * ∫ (a : Space), ga 9e-3 y a * gradSq u a) + 0.47 * ∫ (a : Space), ga 9e-3 y a * gradSq v a ≤ (∫ (a : Space), mk B u v a) + 8e-3 * ((∫ (a : Space), u a ^ 2) + ∫ (a : Space), v a ^ 2)
  linarith [k hu, k hv, show 0 ≤ ∫ x, u x^2 by positivity, show 0 ≤ ∫ x, v x^2 by positivity]
@[fun_prop] lemma VC_w : Weight VC := by unfold VC; /-> ⊢ Weight fun x => 4 / ‖x - ce 0‖ + 1 / ‖x - ce 2.507‖ + 1 / ‖x - ce (-2.507)‖ -/ fun_prop
def xp (h : ℕ) (B : ℝ) (x : Space) : ℝ := 0.999919*(Po h x-B^2/8*(x 0^2+x 1^2))+g3 kU x
@[fun_prop] lemma xp_t (h B) : Tempered (xp h B) := by unfold xp; /-> ⊢ Tempered fun x => 0.999919 * (Po h x - B ^ 2 / 8 * (x.ofLp 0 ^ 2 + x.ofLp 1 ^ 2)) + g3 kU x -/ fun_prop
def cp (h : ℕ) (B : ℝ) (x : Space) : ℝ := xp h B x+g3 kw x+0.000009-VC x
def d1 (B b : ℝ) (P Q u v : Space → ℝ) (x : Space) : ℝ := mk B u v x+b*(u x*Dv v x-v x*Dv u x)+P x*u x^2+Q x*v x^2
structure All : Prop where
  P : Pw.Facts
  T : Ta.Facts
  G : Gr.Facts
  O : Ob.Facts
  E : Er.Facts
  B : Ba.Facts
  S : So.Facts
lemma phys (H : All) {e} (he : e<3) {B : ℝ} (hB : B^2 ≤ 0.0068^2) {u v : Space → ℝ} (hu : Test u) (hv : Test v) :
    Af (hq (hh e 0)) u+Af (hq (hh e 1)) v ≤ ∫ x, d1 B (0.999919*(rb e-B)) (cp (hh e 0) B) (cp (hh e 1) B) u v x := by
  have du := hu.1.differentiable (by simp)
  --> du : Differentiable ℝ u
  refine (onebody H.P H.T H.G H.O he hu.trial hv.trial du (hv.1.differentiable (by simp))).trans ?_
  --> ⊢ 0.999919 * QQ e u v ≤ ∫ (x : Space), d1 B (0.999919 * (rb e - B)) (cp (hh e 0) B) (cp (hh e 1) B) u v x
  have i := mk_r B hu.trial hv.trial
  --> i : Integrable (mk B u v) volume
  let z := fun y x => 9*mk B u v x+u x^2+v x^2-1/‖x-ce y‖^2*u x^2-1/‖x-ce y‖^2*v x^2
  have iz (y) : Integrable (z y) := by unfold z; /-> ⊢ Integrable (fun x => 9 * mk B u v x + u x ^ 2 + v x ^ 2 - 1 / ‖x - ce y‖ ^ 2 * u x ^ 2 - 1 / ‖x - ce y‖ ^ 2 * v x ^ 2) volume -/ fun_prop
  have pz (y) (h : y^2 ≤ 6.3) : 0 ≤ ∫ x, z y x := by unfold z; ilin; /-> ⊢ 0 ≤ ((((9 * ∫ (a : Space), mk B u v a) + ∫ (a : Space), u a ^ 2) + ∫ (a : Space), v a ^ 2) - ∫ (a : Space), 1 / ‖a - ce y‖ ^ 2 * u a ^ 2) - ∫ (a : Space), 1 / ‖a - ce y‖ ^ 2 * v a ^ 2 -/ linarith [hardyB h hB hu hv]
  have w (h) : Weight (cp h B) := by unfold cp; /-> ⊢ Weight fun x => xp h B x + g3 kw x + 9e-6 - VC x -/ fun_prop
  have a : 0 ≤ ∫ x, 0.0000015*(4*z 0 x+z 2.507 x+z (-2.507) x) := by clear_value z; ilin; /-> ⊢ 0 ≤ 15e-7 * (((4 * ∫ (a : Space), z 0 a) + ∫ (a : Space), z 2.507 a) + ∫ (a : Space), z (-2.507) a) -/ linarith [pz 0 (by norm_num), pz 2.507 (by norm_num), pz (-2.507) (by norm_num)]
  refine (le_add_of_nonneg_right a).trans ?_
  --> ⊢ 0.999919 * QQ e u v + ∫ (x : Space), 15e-7 * (4 * z 0 x + z 2.507 x + z (-2.507) x) ≤ …
  rw [QQ_eq e hu.trial hv.trial du 1, ← integral_const_mul, ← integral_add (by fun_prop) (by clear_value z; /-> ⊢ Integrable (fun x => 15e-7 * (4 * z 0 x + z 2.507 x + z (-2.507) x)) volume -/ fun_prop)]
  --> ⊢ ∫ (a : Space), 0.999919 * (gradSq u a / 2 + gradSq v a / 2 + Po (hh e 0) a * u a ^ 2 + Po (hh e 1) a * v a ^ 2 + rb e * ((2 - 1) * (u a * Dv v a) - 1 * (v a * Dv u a))) + 15e-7 * (4 * z 0 a + z 2.507 a + z (-2.507) a) ≤ …
  refine integral_mono_ae (.add (by fun_prop) (by clear_value z; fun_prop)) (((i.fun_add (by have a := Dv_r hu.trial; have b := Dv_r hv.trial; refine Integrable.const_mul ?_ _; generalize Dv u = f at a ⊢; generalize Dv v = g at b ⊢; fun_prop)).fun_add (by have := w (hh e 0); generalize cp (hh e 0) B = c at this ⊢; fun_prop)).fun_add (by have := w (hh e 1); generalize cp (hh e 1) B = c at this ⊢; fun_prop)) ?_
  --> ⊢ (fun a => …) ≤ᵐ[volume] d1 B (0.999919 * (rb e - B)) (cp (hh e 0) B) (cp (hh e 1) B) u v
  filter_upwards [ae_r (ce 0), ae_r (ce 2.507), ae_r (ce (-2.507))] with x h0 h1 h2
  --> x : Space;  h0 : 0 < ‖x - ce 0‖;  h1 : 0 < ‖x - ce 2.507‖;  h2 : 0 < ‖x - ce (-2.507)‖
  --> ⊢ 0.999919 * (gradSq u x / 2 + gradSq v x / 2 + Po (hh e 0) x * u x ^ 2 + Po (hh e 1) x * v x ^ 2 + rb e * ((2 - 1) * (u x * Dv v x) - 1 * (v x * Dv u x))) + 15e-7 * (4 * z 0 x + z 2.507 x + z (-2.507) x) ≤ d1 B (0.999919 * (rb e - B)) (cp (hh e 0) B) (cp (hh e 1) B) u v x
  have k {r} (h : 0<r) := mul_le_mul_of_nonneg_right (pw H.P h).a (show 0 ≤ u x^2+v x^2 by positivity)
  --> k : ∀ {r : ℝ}, 0 < r → 1 / r * (u x ^ 2 + v x ^ 2) ≤ (gs kU r + gs kw r + 15e-7 / r ^ 2) * (u x ^ 2 + v x ^ 2)
  simp only [z, d1, mk, cp, xp, g3, gv_eq, VC]; linear_combination 4*k h0+k h1+k h2
def cr (u v : (Config 6 → ℝ)) (i : Fin 6) (x : Config 6) : ℝ := (u x*(x i 0*pd (unitOf i 1) v x-x i 1*pd (unitOf i 0) v x)-v x*(x i 0*pd (unitOf i 1) u x-x i 1*pd (unitOf i 0) u x))/2
def kn (B b : ℝ) (u v : (Config 6 → ℝ)) (i : Fin 6) (x : Config 6) : ℝ := gradSqOf i u x/2+gradSqOf i v x/2+(B+b)*cr u v i x+B^2/8*((x i 0^2+x i 1^2)*(u x^2+v x^2))
def DN (B b : ℝ) (P Q u v : (Config 6 → ℝ)) (x : Config 6) : ℝ := ∑ i, kn B b u v i x+P x*u x^2+Q x*v x^2
lemma kn_i {u v : (Config 6 → ℝ)} (hu : Test u) (hv : Test v) (B b i) : Integrable (kn B b u v i) := by unfold kn cr; /-> ⊢ Integrable (fun x => gradSqOf i u x / 2 + gradSqOf i v x / 2 + (B + b) * ((u x * ((x i).ofLp 0 * pd (unitOf i 1) v x - (x i).ofLp 1 * pd (unitOf i 0) v x) - v x * ((x i).ofLp 0 * pd (unitOf i 1) u x - (x i).ofLp 1 * pd (unitOf i 0) u x)) / 2) + B ^ 2 / 8 * (((x i).ofLp 0 ^ 2 + (x i).ofLp 1 ^ 2) * (u x ^ 2 + v x ^ 2))) volume -/ fun_prop
lemma DN_i {P Q u v : (Config 6 → ℝ)} (hP : Weight P) (hQ : Weight Q) (hu : Test u) (hv : Test v) (B b) : Integrable (DN B b P Q u v) := by
  have := kn_i hu hv; unfold DN; /-> this : ∀ (B b : ℝ) (i : Fin 6), Integrable (kn B b u v i) volume  ⊢ Integrable (fun x => ∑ i, kn B b u v i x + P x * u x ^ 2 + Q x * v x ^ 2) volume -/ fun_prop
lemma ons (x : Config 6) : ∑ i, (g3 kw (x i)+0.000009-VC (x i))+∑ i, ∑ j ∈ Iio i, Wp (x i) (x j) ≤ MM.potential x+OC := by
  have K : PosKernel fun x y : Space => gs kw ‖x-y‖ := .sum fun k _ => (posKernel_gaussian (kt0 k)).const_mul (abs_nonneg _)
  have a := K.onsager x (range 3) cz fun n => ce (cy n)
  --> a : ∑ i, (∑ a ∈ range 3, cz a * gs kw ‖x i - ce (cy a)‖ - gs kw ‖x i - x i‖ / 2) - (∑ a ∈ range 3, ∑ b ∈ range 3, cz a * gs kw ‖ce (cy a) - ce (cy b)‖ * cz b) / 2 ≤ ∑ i, ∑ j < i, gs kw ‖x i - x j‖
  have b (d) : gs kw |d| = wK d := by simp only [gs, wK, sq_abs]
  have c (x) : ∑ a ∈ range 3, cz a*gs kw ‖x-ce (cy a)‖ = g3 kw x := by simp [g3, gv_eq, sum_range_succ, cz, cy]
  simp only [c, ndist, b, sub_self, norm_zero, show gs kw 0 = wK 0 from rfl] at a
  --> a : ∑ x_1, (g3 kw (x x_1) - wK 0 / 2) - (∑ x ∈ range 3, ∑ x_1 ∈ range 3, cz x * wK (cy x - cy x_1) * cz x_1) / 2 ≤ ∑ i, ∑ j < i, gs kw ‖x i - x j‖
  have d : ∑ i : Fin 6, ∑ j ∈ Iio i, (0.00003:ℝ) = 0.00045 := by simp [Fin.sum_univ_six]; /-> ⊢ 3e-5 + 2 * 3e-5 + 3 * 3e-5 + 4 * 3e-5 + 5 * 3e-5 = 45e-5 -/ norm_num
  simp only [pot_eq, OC, Wp, gv_eq, ce0, sub_zero, sum_add_distrib, sum_sub_distrib, d] at a ⊢
  --> a : ∑ x_1, g3 kw (x x_1) - ∑ x, wK 0 / 2 - … ≤ ∑ i, ∑ j < i, gs kw ‖x i - x j‖
  --> ⊢ ∑ x_1, g3 kw (x x_1) + ∑ x, 9e-6 - ∑ x_1, VC (x x_1) + (∑ x_1, ∑ x_2 < x_1, 1 / ‖x x_1 - x x_2‖ - ∑ x_1, ∑ x_2 < x_1, gs kw ‖x x_1 - x x_2‖ + 45e-5) ≤ 8.5 / 2.507 - ∑ x_1, VC (x x_1) + ∑ i, ∑ j < i, 1 / ‖x i - x j‖ + ((∑ a ∈ range 3, ∑ b ∈ range 3, cz a * wK (cy a - cy b) * cz b) / 2 + 3 * wK 0 + 504e-6 - 8.5 / 2.507)
  simp only [sum_const, card_univ, Fintype.card_fin, nsmul_eq_mul, Nat.cast_ofNat] at a ⊢; /-> a : ∑ x_1, g3 kw (x x_1) - 6 * (wK 0 / 2) - … ≤ ∑ i, ∑ j < i, gs kw ‖x i - x j‖  ⊢ ∑ x_1, g3 kw (x x_1) + 6 * 9e-6 - ∑ x_1, VC (x x_1) + … ≤ … -/ linarith
def PN (h : ℕ) (B : ℝ) : (Config 6 → ℝ) := fun x => MM.potential x+(∑ i, xp h B (x i)+OC+pv (4+hq h))
lemma PN_w (h B) : Weight (PN h B) := by
  have t := xp_t h B; have w := MM_w; unfold PN; generalize OC = c; generalize pv (4+hq h) = d; generalize xp h B = f at *; generalize MM.potential = V at *; /-> c d : ℝ;  f : Space → ℝ;  t : Tempered f;  V : (Fin 6 → Space) → ℝ;  w : Weight V  ⊢ Weight fun x => V x + (∑ i, f (x i) + c + d) -/ fun_prop
lemma nbody (H : All) {e} (he : e<3) {B : ℝ} (hB : B^2 ≤ 0.0068^2) {u v : (Config 6 → ℝ)} (hu : Test u) (hv : Test v) (pu : Pauli 3 u) (pv' : Pauli 3 v) (o : e=2 → ∀ x, v (RS univ x) = -v x) :
    0 ≤ ∫ x, DN B (0.999919*(rb e-B)) (PN (hh e 0) B) (PN (hh e 1) B) u v x := by
  have ph := fun {u v} => @phys H e he B hB u v
  --> ph : ∀ {u v : Space → ℝ}, Test u → Test v → Af (hq (hh e 0)) u + Af (hq (hh e 1)) v ≤ ∫ (x : Space), d1 B (0.999919 * (rb e - B)) (cp (hh e 0) B) (cp (hh e 1) B) u v x
  generalize 0.999919*(rb e-B) = b at *
  --> b : ℝ
  --> ph : ∀ {u v : Space → ℝ}, Test u → Test v → … ≤ ∫ (x : Space), d1 B b (cp (hh e 0) B) (cp (hh e 1) B) u v x
  --> ⊢ 0 ≤ ∫ (x : Config 6), DN B b (PN (hh e 0) B) (PN (hh e 1) B) u v x
  have w (h) (i : Fin 6) {u : (Config 6 → ℝ)} (hu : Test u) : Integrable fun x : Config 6 => cp h B (x i)*u x^2 := by unfold cp VC; /-> ⊢ Integrable (fun x => (xp h B (x i) + g3 kw (x i) + 9e-6 - (4 / ‖x i - ce 0‖ + 1 / ‖x i - ce 2.507‖ + 1 / ‖x i - ce (-2.507)‖)) * u x ^ 2) volume -/ fun_prop
  have a (i) : A1 (hq (hh e 0)) u i+A1 (hq (hh e 1)) v i ≤ (∫ x, kn B b u v i x)+(∫ x, cp (hh e 0) B (x i)*u x^2)+∫ x, cp (hh e 1) B (x i)*v x^2 := by
    have l (k) {u : (Config 6 → ℝ)} (h : Test u) : (Slice.one i).Lifts u (Af k) (A1 k u i) := by
      have := Slice.Lifts.sum (range MO) fun p _ => Slice.Lifts.sum (range MO) fun q _ => ((Slice.one i).lifts_overlaps (f := fo p) (g := fo q) h.trial.rapid (by fun_prop) (by fun_prop)).const_mul (AA k p q)
      --> this : (Slice.one i).Lifts u (fun u => ∑ a ∈ range MO, ∑ a_1 ∈ range MO, AA k a a_1 * ((∫ (y : Space), fo a y * u y) * ∫ (y : Space), fo a_1 y * u y)) (∑ a ∈ range MO, ∑ a_1 ∈ range MO, AA k a a_1 * (Slice.one i).rdm u (fo a) (fo a_1))
      simp at this; /-> this : (Slice.one i).Lifts u … (∑ x ∈ range MO, ∑ x_1 ∈ range MO, AA k x x_1 * rdm₁ u i (fo x) (fo x_1)) -/ exact this
    have I := (kn_i hu hv B b i).fun_add (w (hh e 0) i hu)
    --> I : Integrable (fun i_1 => kn B b u v i i_1 + cp (hh e 0) B (i_1 i) * u i_1 ^ 2) volume
    have F := (Slice.one i).fubini (I.fun_add (w (hh e 1) i hv))
    rw [← integral_add (kn_i hu hv ..) (w _ i hu), ← integral_add I (w _ i hv), ← F.2, ← (l _ hu).2, ← (l _ hv).2, ← integral_add (l _ hu).1 (l _ hv).1]
    --> ⊢ ∫ (a : Config 6), (Af (hq (hh e 0)) fun y => u ((Slice.one i).put a y)) + Af (hq (hh e 1)) fun y => v ((Slice.one i).put a y) ∂(Slice.one i).rest ≤ ∫ (x : Config 6), ∫ (y : Space), kn B b u v i ((Slice.one i).put x y) + cp (hh e 0) B ((Slice.one i).put x y i) * u ((Slice.one i).put x y) ^ 2 + cp (hh e 1) B ((Slice.one i).put x y i) * v ((Slice.one i).put x y) ^ 2 ∂(Slice.one i).rest
    refine integral_mono ((l _ hu).1.add (l _ hv).1) F.1 fun x => (ph ((Slice.one i).test hu x) ((Slice.one i).test hv x)).trans_eq ?_
    --> x : Config 6
    --> ⊢ ∫ (x_1 : Space), d1 B b (cp (hh e 0) B) (cp (hh e 1) B) (fun y => u ((Slice.one i).put x y)) (fun y => v ((Slice.one i).put x y)) x_1 = …
    icon y; simp only [d1, mk, Dv, gradSq, Slice.pd_put _ (hu.1.differentiable (by simp)), Slice.pd_put _ (hv.1.differentiable (by simp)), kn, cr, gradSqOf]
    --> y : Space  ⊢ (long)
    simp; ring
  have c (h) {u : (Config 6 → ℝ)} (hu : Test u) (pu : Pauli 3 u) (h3 : hq h<3) (o : hq h=2 → ∀ x, u (RS univ x) = -u x) : ∑ i, ∫ x, cp h B (x i)*u x^2 ≤ ∑ i, A1 (hq h) u i+∫ x, PN h B x*u x^2 := by
    have m := model H.P H.E H.G H.B H.S h3 hu pu o
    --> m : -pv (4 + hq h) * ∫ (x : Config 6), u x ^ 2 ≤ Mo (hq h) u
    have w1 := fun i => w h i hu; have w2 := PN_w h B
    --> w1 : ∀ (i : Fin 6), Integrable (fun x => cp h B (x i) * u x ^ 2) volume;  w2 : Weight (PN h B)
    have w3 (i j : Fin 6) : Integrable fun x : Config 6 => Wp (x i) (x j)*u x^2 := by unfold Wp; /-> ⊢ Integrable (fun x => (1 / ‖x i - x j‖ - gv kw 0 (x i - x j) + 3e-5) * u x ^ 2) volume -/ fun_prop
    have i1 := integrable_finsetSum univ fun i _ => w1 i
    --> i1 : Integrable (fun a => ∑ i, cp h B (a i) * u a ^ 2) volume
    have i2 := fun i => integrable_finsetSum (Iio i) fun j _ => w3 i j
    --> i2 : ∀ (i : Fin 6), Integrable (fun a => ∑ i_1 < i, Wp (a i) (a i_1) * u a ^ 2) volume
    have i3 := integrable_finsetSum univ fun i _ => i2 i
    --> i3 : Integrable (fun a => ∑ i, ∑ i_1 < i, Wp (a i) (a i_1) * u a ^ 2) volume
    have k := integral_mono (i1.fun_add i3) (g := fun x => PN h B x*u x^2-pv (4+hq h)*u x^2) (by fun_prop) fun x => by
      --> x : Config 6
      --> ⊢ ∑ i, cp h B (x i) * u x ^ 2 + ∑ i, ∑ i_1 < i, Wp (x i) (x i_1) * u x ^ 2 ≤ (fun x => PN h B x * u x ^ 2 - pv (4 + hq h) * u x ^ 2) x
      simp only [← sum_mul, ← add_mul, ← sub_mul]; refine mul_le_mul_of_nonneg_right ?_ (sq_nonneg _)
      --> ⊢ ∑ i, cp h B (x i) + ∑ i, ∑ i_1 < i, Wp (x i) (x i_1) ≤ PN h B x - pv (4 + hq h)
      have := ons x; simp only [cp, PN, sum_add_distrib, sum_sub_distrib] at this ⊢; /-> this : ∑ x_1, g3 kw (x x_1) + ∑ x, 9e-6 - ∑ x_1, VC (x x_1) + ∑ i, ∑ j < i, Wp (x i) (x j) ≤ MM.potential x + OC  ⊢ ∑ x_1, xp h B (x x_1) + ∑ x_1, g3 kw (x x_1) + ∑ x, 9e-6 - ∑ x_1, VC (x x_1) + ∑ i, ∑ i_1 < i, Wp (x i) (x i_1) ≤ MM.potential x + (∑ x_1, xp h B (x x_1) + OC + pv (4 + hq h)) - pv (4 + hq h) -/ linarith
    --> k : ∫ (x : Config 6), ∑ i, cp h B (x i) * u x ^ 2 + ∑ i, ∑ i_1 < i, Wp (x i) (x i_1) * u x ^ 2 ≤ ∫ (x : Config 6), PN h B x * u x ^ 2 - pv (4 + hq h) * u x ^ 2
    rw [integral_add i1 i3, integral_finsetSum _ fun i _ => w1 i, integral_finsetSum _ fun i _ => i2 i, integral_sub (by fun_prop) (by fun_prop), integral_const_mul] at k
    --> k : (∑ i, ∫ (a : Config 6), cp h B (a i) * u a ^ 2) + ∑ i, ∫ (a : Config 6), ∑ i_1 < i, Wp (a i) (a i_1) * u a ^ 2 ≤ (∫ (a : Config 6), PN h B a * u a ^ 2) - pv (4 + hq h) * ∫ (a : Config 6), u a ^ 2
    simp only [fun i => integral_finsetSum (Iio i) fun j _ => w3 i j] at k; unfold Mo at m; /-> m : … ≤ ∑ i, A1 (hq h) u i + ∑ i, ∑ j < i, ∫ (x : Config 6), Wp (x i) (x j) * u x ^ 2;  k : … + ∑ x, ∑ i < x, ∫ (a : Config 6), Wp (a x) (a i) * u a ^ 2 ≤ … -/ linarith
  have c0 := c (hh e 0) hu pu (by interval_cases e <;> simp [hh, hq]) (by interval_cases e <;> simp [hh, hq])
  --> c0 : ∑ i, ∫ (x : Config 6), cp (hh e 0) B (x i) * u x ^ 2 ≤ ∑ i, A1 (hq (hh e 0)) u i + ∫ (x : Config 6), PN (hh e 0) B x * u x ^ 2
  have c1 := c (hh e 1) hv pv' (by interval_cases e <;> simp [hh, hq]) fun z => o (by interval_cases e <;> simp [hh, hq] at z ⊢)
  --> c1 : ∑ i, ∫ (x : Config 6), cp (hh e 1) B (x i) * v x ^ 2 ≤ ∑ i, A1 (hq (hh e 1)) v i + ∫ (x : Config 6), PN (hh e 1) B x * v x ^ 2
  have s := sum_le_sum fun i (_ : i ∈ univ) => a i; simp only [sum_add_distrib] at s
  --> s : ∑ x, A1 (hq (hh e 0)) u x + ∑ x, A1 (hq (hh e 1)) v x ≤ ((∑ x, ∫ (x_1 : Config 6), kn B b u v x x_1) + ∑ x, ∫ (x_1 : Config 6), cp (hh e 0) B (x_1 x) * u x_1 ^ 2) + ∑ x, ∫ (x_1 : Config 6), cp (hh e 1) B (x_1 x) * v x_1 ^ 2
  have := kn_i hu hv; have := PN_w; unfold DN; ilin; /-> this✝ : ∀ (B b : ℝ) (i : Fin 6), Integrable (kn B b u v i) volume;  this : ∀ (h : ℕ) (B : ℝ), Weight (PN h B)  ⊢ 0 ≤ ((∑ i, ∫ (a : Config 6), kn B b u v i a) + ∫ (a : Config 6), PN (hh e 0) B a * u a ^ 2) + ∫ (a : Config 6), PN (hh e 1) B a * v a ^ 2 -/ linarith
def NN (B : ℝ) (V : (Config 6 → ℝ)) : Prop := ∀ u v, Test u → Test v → Pauli 3 u → Pauli 3 v → 0 ≤ ∫ x, DN B 0 V V u v x
lemma comb {f g h : (Config 6 → ℝ)} (a : Integrable f) (b : Integrable g) (c : Integrable h) (p : 0 ≤ ∫ x, f x) (q : 0 ≤ ∫ x, g x) {s} (s0 : 0 ≤ s) (k : ∀ x, f x+s*g x ≤ h x) : 0 ≤ ∫ x, h x := by
  refine le_trans ?_ (integral_mono (a.fun_add (b.const_mul s)) c k); rw [integral_add a (b.const_mul s), integral_const_mul]; /-> ⊢ 0 ≤ (∫ (a : Config 6), f a) + s * ∫ (a : Config 6), g a -/ positivity
lemma dfT {u : (Config 6 → ℝ)} (h : Test u) : Differentiable ℝ u := h.1.differentiable (by simp)
lemma tilt {B al ka δ : ℝ} (a0 : 0 ≤ al) (k0 : 0<ka) {V : (Config 6 → ℝ)} {a : ℝ → ℝ} {V1 V2 : (Config 6 → ℝ)} (w : Weight V) (w1 : Weight V1) (w2 : Weight V2) (ap : ∀ s>0, 0 ≤ a s)
    (h1 : NN B V1) (h2 : NN B V2) (e1 : ∀ x, V1 x ≤ V x+∑ i, (al*((‖x i‖^2)^3*(a (‖x i‖^2)-δ)-4.5*(‖x i‖^2)^2)+ka*(a (‖x i‖^2)-δ/6))) (e2 : ∀ x, V2 x ≤ V x+δ-∑ i, a (‖x i‖^2)) : NN B V := by
  intro u v hu hv pu pv'
  --> u v : (Fin 6 → Space) → ℝ;  hu : Test u;  hv : Test v;  pu : Pauli 3 u;  pv' : Pauli 3 v
  --> ⊢ 0 ≤ ∫ (x : Config 6), DN B 0 V V u v x
  obtain ⟨G,hG⟩ : ∃ G : (Config 6 → ℝ), G = fun x => ka+al*∑ i, (‖x i‖^2)^3 := ⟨_,rfl⟩
  have G0 (x) : 0<G x := by rw [hG]; /-> ⊢ 0 < (fun x => ka + al * ∑ i, (‖x i‖ ^ 2) ^ 3) x -/ positivity
  have cG : ContDiff ℝ (⊤:ℕ∞) G := by simp only [hG, nsq]; /-> ⊢ ContDiff ℝ ↑⊤ fun x => ka + al * ∑ x_1, ((x x_1).ofLp 0 ^ 2 + (x x_1).ofLp 1 ^ 2 + (x x_1).ofLp 2 ^ 2) ^ 3 -/ fun_prop
  obtain ⟨θ,hθ⟩ : ∃ θ : (Config 6 → ℝ), θ = fun x => arctan √(G x) := ⟨_,rfl⟩
  have cθ : ContDiff ℝ (⊤:ℕ∞) θ := hθ ▸ (cG.sqrt fun x => (G0 x).ne').arctan
  have dθ := cθ.differentiable (by simp)
  --> dθ : Differentiable ℝ θ
  have T {f : ℝ → ℝ} (hf : ContDiff ℝ (⊤:ℕ∞) f) {u : (Config 6 → ℝ)} (h : Test u) : Test fun x => f (θ x)*u x := ⟨(hf.comp cθ).mul h.1, h.2.mul_left⟩
  have Pa (f : ℝ → ℝ) {u : (Config 6 → ℝ)} (h : Pauli 3 u) : Pauli 3 fun x => f (θ x)*u x := fun i j n s x => by
    --> hu : Test u✝;  pu : Pauli 3 u✝;  f : ℝ → ℝ;  u : Config 6 → ℝ;  h : Pauli 3 u;  i j : Fin 6
    --> n : i ≠ j;  s : ↑i < 3 ↔ ↑j < 3;  x : Fin 6 → Space
    --> ⊢ (fun x => f (θ x) * u x) (x ∘ ⇑(Equiv.swap i j)) = -(fun x => f (θ x) * u x) x
    simp only [h i j n s, hθ, hG, Function.comp_apply, Equiv.sum_comp (Equiv.swap i j) fun i => (‖x i‖^2)^3]; /-> ⊢ f (arctan √(ka + al * ∑ i, (‖x i‖ ^ 2) ^ 3)) * -u x = -(f (arctan √(ka + al * ∑ i, (‖x i‖ ^ 2) ^ 3)) * u x) -/ ring
  have i1 := DN_i w1 w1 (T contDiff_cos hu) (T contDiff_cos hv) B 0; have i2 := DN_i w2 w2 (T contDiff_sin hu) (T contDiff_sin hv) B 0
  --> i1 : Integrable (DN B 0 V1 V1 (fun x => cos (θ x) * u x) fun x => cos (θ x) * v x) volume
  --> i2 : Integrable (DN B 0 V2 V2 (fun x => sin (θ x) * u x) fun x => sin (θ x) * v x) volume
  refine (add_nonneg (h1 _ _ (T contDiff_cos hu) (T contDiff_cos hv) (Pa _ pu) (Pa _ pv')) (h2 _ _ (T contDiff_sin hu) (T contDiff_sin hv) (Pa _ pu) (Pa _ pv'))).trans ?_
  --> ⊢ (∫ (x : Config 6), DN B 0 V1 V1 (fun x => cos (θ x) * u x) (fun x => cos (θ x) * v x) x) + ∫ (x : Config 6), DN B 0 V2 V2 (fun x => sin (θ x) * u x) (fun x => sin (θ x) * v x) x ≤ ∫ (x : Config 6), DN B 0 V V u v x
  rw [← integral_add i1 i2]; refine integral_mono_ae (i1.add i2) (DN_i w w hu hv ..) ?_
  --> ⊢ (fun a => DN B 0 V1 V1 (fun x => cos (θ x) * u x) (fun x => cos (θ x) * v x) a + DN B 0 V2 V2 (fun x => sin (θ x) * u x) (fun x => sin (θ x) * v x) a) ≤ᵐ[volume] DN B 0 V V u v
  filter_upwards [ae_nuc 0] with x hx; simp only [ce0, sub_zero] at hx
  --> x : Config 6;  hx : ∀ (i : Fin 6), 0 < ‖x i‖
  --> ⊢ DN B 0 V1 V1 (fun x => cos (θ x) * u x) (fun x => cos (θ x) * v x) x + DN B 0 V2 V2 (fun x => sin (θ x) * u x) (fun x => sin (θ x) * v x) x ≤ DN B 0 V V u v x
  have K (i) : kn B 0 (fun x => cos (θ x)*u x) (fun x => cos (θ x)*v x) i x+kn B 0 (fun x => sin (θ x)*u x) (fun x => sin (θ x)*v x) i x = (cos (θ x)^2+sin (θ x)^2)*(kn B 0 u v i x+gradSqOf i θ x/2*(u x^2+v x^2)) := by
    simp only [kn, cr, gradSqOf, pd_mul (dθ x).cos (dfT hu x), pd_mul (dθ x).cos (dfT hv x), pd_mul (dθ x).sin (dfT hu x), pd_mul (dθ x).sin (dfT hv x), pd_comp (hasDerivAt_cos _) (dθ x), pd_comp (hasDerivAt_sin _) (dθ x), Fin.sum_univ_three]; ring
  have K' := sum_congr (s₁ := univ) rfl fun i _ => K i; simp only [cos_sq_add_sin_sq, one_mul, sum_add_distrib, ← sum_mul] at K'
  --> K' : ∑ x_1, kn B 0 (fun x => cos (θ x) * u x) (fun x => cos (θ x) * v x) x_1 x + ∑ x_1, kn B 0 (fun x => sin (θ x) * u x) (fun x => sin (θ x) * v x) x_1 x = ∑ x_1, kn B 0 u v x_1 x + (∑ i, gradSqOf i θ x / 2) * (u x ^ 2 + v x ^ 2)
  have g := G0 x
  --> g : 0 < G x
  have pG (i k) : pd (unitOf i k) G x = 6*al*(‖x i‖^2)^2*x i k := by
    have d : Differentiable ℝ fun y : Space => ‖y‖^2 := by simp only [nsq]; /-> ⊢ Differentiable ℝ fun y => y.ofLp 0 ^ 2 + y.ofLp 1 ^ 2 + y.ofLp 2 ^ 2 -/ fun_prop
    have n := pd_norm_sq k 0; simp only [sub_zero] at n
    --> n : ∀ (x : Space), pd (unit k) (fun y => ‖y‖ ^ 2) x = 2 * (x.ofLp k - WithLp.ofLp 0 k)
    rw [hG, pd_add (by fun_prop) (by simp only [nsq]; fun_prop), pd_const, pd_const_mul, pd_sum _ (by intros; simp only [nsq]; /-> a✝ : i✝ ∈ univ  ⊢ DifferentiableAt ℝ (fun x => ((x i✝).ofLp 0 ^ 2 + (x i✝).ofLp 1 ^ 2 + (x i✝).ofLp 2 ^ 2) ^ 3) x -/ fun_prop)]
    --> ⊢ 0 + al * ∑ i_1, pd (unitOf i k) (fun x => (‖x i_1‖ ^ 2) ^ 3) x = 6 * al * (‖x i‖ ^ 2) ^ 2 * (x i).ofLp k
    simp only [fun j => pd_particle (f := fun y => (‖y‖^2)^3) (x := x) i j k ((d _).fun_pow 3), pd_pow (d _), n]; simp; /-> ⊢ al * (3 * (‖x i‖ ^ 2) ^ 2 * (2 * (x i).ofLp k)) = 6 * al * (‖x i‖ ^ 2) ^ 2 * (x i).ofLp k -/ ring
  have le (i) : ka+al*(‖x i‖^2)^3 ≤ G x := by rw [hG]; beta_reduce; gcongr; /-> ⊢ (‖x i‖ ^ 2) ^ 3 ≤ ∑ i, (‖x i‖ ^ 2) ^ 3 -/ exact single_le_sum (f := fun i => (‖x i‖^2)^3) (by intros; positivity) (mem_univ i)
  have gr (i) : gradSqOf i θ x/2 ≤ 4.5*al*(‖x i‖^2)^2/(1+G x) := by
    have : gradSqOf i θ x/2 = 4.5*al*(‖x i‖^2)^2/(1+G x)*(al*(‖x i‖^2)^3/(G x*(1+G x))) := by
      simp only [gradSqOf, hθ, pd_comp (hasDerivAt_sqrt g.ne').arctan (cG.differentiable (by simp) x), pG, mul_pow, div_pow, sq_sqrt g.le, ← mul_sum]
      --> ⊢ 1 ^ 2 / (1 + G x) ^ 2 * (1 ^ 2 / (2 ^ 2 * G x)) * (6 ^ 2 * al ^ 2 * ((‖x i‖ ^ 2) ^ 2) ^ 2 * ∑ i_1, (x i).ofLp i_1 ^ 2) / 2 = …
      rw [Fin.sum_univ_three, ← nsq]; field_simp; /-> ⊢ 6 ^ 2 * al ^ 2 * ‖x i‖ ^ 10 = 2 ^ 3 * al ^ 2 * ‖x i‖ ^ 10 * 4.5 -/ ring
    rw [this]; /-> ⊢ … * (al * (‖x i‖ ^ 2) ^ 3 / (G x * (1 + G x))) ≤ 4.5 * al * (‖x i‖ ^ 2) ^ 2 / (1 + G x) -/ exact mul_le_of_le_one_right (by positivity) ((div_le_one (by positivity)).2 (by nlinarith [le i]))
  have M : ∑ i, gradSqOf i θ x/2+V1 x*cos (θ x)^2+V2 x*sin (θ x)^2 ≤ V x := by
    grw [sum_le_sum fun i _ => gr i, e1 x, e2 x]
    --> ⊢ ∑ i, 4.5 * al * (‖x i‖ ^ 2) ^ 2 / (1 + G x) + (V x + ∑ i, (al * ((‖x i‖ ^ 2) ^ 3 * (a (‖x i‖ ^ 2) - δ) - 4.5 * (‖x i‖ ^ 2) ^ 2) + ka * (a (‖x i‖ ^ 2) - δ / 6))) * cos (θ x) ^ 2 + (V x + δ - ∑ i, a (‖x i‖ ^ 2)) * sin (θ x) ^ 2 ≤ V x
    rw [← sum_div, hθ]; simp only [cos_sq_arctan, sin_sq_arctan, sq_sqrt g.le, ← mul_div_assoc, ← add_div]; rw [div_le_iff₀ (by positivity)]
    --> ⊢ ∑ i, 4.5 * al * (‖x i‖ ^ 2) ^ 2 + … * 1 + (V x + δ - ∑ i, a (‖x i‖ ^ 2)) * G x ≤ V x * (1 + G x)
    have s := sum_le_sum fun i (_ : i ∈ univ) => mul_le_mul_of_nonneg_right (le i) (ap _ (pow_pos (hx i) 2))
    --> s : ∑ i, (ka + al * (‖x i‖ ^ 2) ^ 3) * a (‖x i‖ ^ 2) ≤ ∑ i, G x * a (‖x i‖ ^ 2)
    have q := congrArg (·*δ) (congrFun hG x); simp only [Fin.sum_univ_six] at s q ⊢; linarith
  simp only [DN]; /-> ⊢ ∑ i, kn B 0 (fun x => cos (θ x) * u x) (fun x => cos (θ x) * v x) i x + V1 x * (cos (θ x) * u x) ^ 2 + V1 x * (cos (θ x) * v x) ^ 2 + (∑ i, kn B 0 (fun x => sin (θ x) * u x) (fun x => sin (θ x) * v x) i x + V2 x * (sin (θ x) * u x) ^ 2 + V2 x * (sin (θ x) * v x) ^ 2) ≤ ∑ i, kn B 0 u v i x + V x * u x ^ 2 + V x * v x ^ 2 -/ linarith [mul_le_mul_of_nonneg_right M (show 0 ≤ u x^2+v x^2 by positivity)]
lemma parity {B : ℝ} {V : (Config 6 → ℝ)} (w : Weight V) (s : ∀ x, V (RS univ x) = V x) (h : ∀ u v, Test u → Test v → Pauli 3 u → Pauli 3 v → (∀ x, v (RS univ x) = -v x) → 0 ≤ ∫ x, DN B 0 V V u v x) : NN B V := by
  intro u v hu hv pu pv'
  --> u v : (Fin 6 → Space) → ℝ;  hu : Test u;  hv : Test v;  pu : Pauli 3 u;  pv' : Pauli 3 v
  --> ⊢ 0 ≤ ∫ (x : Config 6), DN B 0 V V u v x
  have R (x) : RS univ x = R1 ∘ x := by funext i; /-> i : Fin 6  ⊢ (RS univ) x i = (⇑R1 ∘ x) i -/ simp [RS_a]
  let L := fun (a b : ℝ) (u : (Config 6 → ℝ)) x => a*u x+b*u (RS univ x)
  have T (a b) {u} (h : Test u) : Test (L a b u) := by
    have k {v : (Config 6 → ℝ)} (_ : Test v) : Test fun x => a*u x+b*v x := by fun_prop
    exact k (RS_t h _)
  have Pa (a b) {u} (h : Pauli 3 u) : Pauli 3 (L a b u) := pauli_lin h (fun i j n s x => by simp only [R]; exact h i j n s (R1 ∘ x)) a b
  have D (a b) {u} (h : Test u) (i k x) : pd (unitOf i k) (L a b u) x = a*pd (unitOf i k) u x+b*(![-1,1,-1] k*pd (unitOf i k) u (RS univ x)) := by
    unfold L; rw [pd_add ((dfT h x).const_mul a) ((dfT (RS_t h _) x).const_mul b), pd_const_mul, pd_const_mul]; congr 2
    --> ⊢ pd (unitOf i k) (fun y => u ((RS univ) y)) x = ![-1, 1, -1] k * pd (unitOf i k) u ((RS univ) x)
    have : RS univ (unitOf i k) = (![-1,1,-1] k : ℝ) • unitOf i k := by
      ext j l; /-> j : Fin 6;  l : Fin 3  ⊢ ((RS univ) (unitOf i k) j).ofLp l = ((![-1, 1, -1] k • unitOf i k) j).ofLp l -/ by_cases a : j=i <;> by_cases b : l=k <;> simp [RS_a, R1_a, unitOf, unit, a, b]
    unfold pd; erw [(RS univ).comp_right_fderiv (f := u)]; /-> ⊢ (fderiv ℝ u ((RS univ) x) ∘SL ↑(RS univ)) (unitOf i k) = ![-1, 1, -1] k * (fderiv ℝ u ((RS univ) x)) (unitOf i k) -/ simp [this]
  have I := DN_i w w hu hv B 0
  --> I : Integrable (DN B 0 V V u v) volume
  have I' := DN_i w w (T 0 1 hu) (T 0 (-1) hv) B 0
  --> I' : Integrable (DN B 0 V V (L 0 1 u) (L 0 (-1) v)) volume
  have e (x) : DN B 0 V V (L 0 1 u) (L 0 (-1) v) x = DN B 0 V V u v (RS univ x) := by
    simp only [DN, kn, cr, gradSqOf, D _ _ hu, D _ _ hv, s, Fin.sum_univ_three]; congr 1; congr 1
    · scon i hi; simp [L, RS_a, R1_a]; left; /-> i : Fin 6;  hi : i ∈ univ  ⊢ (long) -/ ring
    --> ⊢ V x * L 0 1 u x ^ 2 = V x * u ((RS univ) x) ^ 2
    all_goals simp [L]
  have := comb (DN_i w w (T 1 1 hu) (T 1 (-1) hv) B 0) (DN_i w w (T 1 1 hv) (T (-1) 1 hu) B 0) ((I.fun_add I').const_mul 2)
    (h _ _ (T _ _ hu) (T _ _ hv) (Pa _ _ pu) (Pa _ _ pv') (by simp [L])) (h _ _ (T _ _ hv) (T _ _ hu) (Pa _ _ pv') (Pa _ _ pu) (by simp [L])) zero_le_one fun x => by
      --> x : Config 6
      --> ⊢ DN B 0 V V (L 1 1 u) (L 1 (-1) v) x + 1 * DN B 0 V V (L 1 1 v) (L (-1) 1 u) x ≤ 2 * (DN B 0 V V u v x + DN B 0 V V (L 0 1 u) (L 0 (-1) v) x)
      have k := sum_congr (s₁ := univ) rfl fun i _ => show kn B 0 (L 1 1 u) (L 1 (-1) v) i x+kn B 0 (L 1 1 v) (L (-1) 1 u) i x = 2*(kn B 0 u v i x+kn B 0 (L 0 1 u) (L 0 (-1) v) i x) by
        simp only [kn, cr, gradSqOf, D _ _ hu, D _ _ hv, Fin.sum_univ_three]; simp only [L]; ring
      --> k : ∑ i, (kn B 0 (L 1 1 u) (L 1 (-1) v) i x + kn B 0 (L 1 1 v) (L (-1) 1 u) i x) = ∑ i, 2 * (kn B 0 u v i x + kn B 0 (L 0 1 u) (L 0 (-1) v) i x)
      simp only [← mul_sum, sum_add_distrib] at k; simp only [DN, L] at k ⊢; /-> k : ∑ x_1, kn B 0 (fun x => 1 * u x + 1 * u ((RS univ) x)) (fun x => 1 * v x + -1 * v ((RS univ) x)) x_1 x + ∑ x_1, kn B 0 (fun x => 1 * v x + 1 * v ((RS univ) x)) (fun x => -1 * u x + 1 * u ((RS univ) x)) x_1 x = 2 * (∑ x_1, kn B 0 u v x_1 x + ∑ x_1, kn B 0 (fun x => 0 * u x + 1 * u ((RS univ) x)) (fun x => 0 * v x + -1 * v ((RS univ) x)) x_1 x)  ⊢ (long) -/ linarith
  --> this : 0 ≤ ∫ (x : Config 6), 2 * (DN B 0 V V u v x + DN B 0 V V (L 0 1 u) (L 0 (-1) v) x)
  rw [integral_const_mul, integral_add I I'] at this; simp only [e] at this; rw [int_RS] at this; /-> this : 0 ≤ 2 * ((∫ (a : Config 6), DN B 0 V V u v a) + ∫ (x : Config 6), DN B 0 V V u v x) -/ linarith
end BH
end
end

-- Module Fi
def Fi.Facts : Prop :=
  (((0 : ℝ) < (Numerics.«pv» (3 : ℕ))) ∧ (((Numerics.«sS» ^ (2 : ℕ)) ≤ (1 : ℝ)) ∧ ((0 : ℝ) ≤ (Numerics.«pv» (14 : ℕ))))) ∧
  ((Numerics.«agok» (Numerics.«pv» (7 : ℕ)) (Numerics.«pv» (8 : ℕ)) ((((Numerics.«sS» ^ (2 : ℕ)) * (0.999919 : ℝ)) * ((Numerics.«pv» (3 : ℕ)) ^ (2 : ℕ))) … (the rest restates the numerics in Lean)
section
noncomputable section
namespace BH
set_option maxHeartbeats 500000
open QM Numerics Finset Real
lemma eb_t (e) : Tempered fun x : Space => eb e (‖x‖^2) := by
  have : (fun x : Space => eb e (‖x‖^2)) = fun x => ∑ j ∈ range 9, kE e j*ga (kt (33+j)) 0 x := by simp [eb, ga]
  rw [this]; /-> ⊢ Tempered fun x => ∑ j ∈ range 9, kE e j * ga (kt (33 + j)) 0 x -/ fun_prop
def VO (al ka e : ℝ) : (Config 6 → ℝ) := fun x => MM.potential x-e+∑ i, Om al ka (‖x i‖^2)
lemma VO_w (al ka e) : Weight (VO al ka e) := by
  have k (f : Space → ℝ) (h : Tempered f) (p q : ℝ) : Tempered fun x : Space => al*((‖x‖^2)^3*(0.999919*(p-f x)-q)-4.5*(‖x‖^2)^2)+ka*(0.999919*(p-f x)-q/6) := by fun_prop
  have l (f : Space → ℝ) (h : Tempered f) (V : Config 6 → ℝ) (w : Weight V) : Weight fun x : Config 6 => V x-e+∑ i, f (x i) := by fun_prop
  unfold VO Om aa
  --> ⊢ Weight fun x => MM.potential x - e + ∑ i, (al * ((‖x i‖ ^ 2) ^ 3 * (0.999919 * (pv 0 - eb 0 (‖x i‖ ^ 2)) - pv 1) - 4.5 * (‖x i‖ ^ 2) ^ 2) + ka * (0.999919 * (pv 0 - eb 0 (‖x i‖ ^ 2)) - pv 1 / 6))
  exact l _ (k _ (eb_t 0) (pv 0) (pv 1)) MM.potential MM_w
lemma Ve_w (e : ℝ) : Weight fun x => MM.potential x-e := by have := MM_w; /-> this : Weight MM.potential -/ fun_prop
lemma untilt (H : All) (F : Fi.Facts) {r} (hr : r<2) {al ka c m d e} (g : agok al ka c m d = 1) (he : e ≤ pv 2) (h : NN (rb r) (VO al ka e)) : NN (rb r) fun x => MM.potential x-e := by
  refine tilt (a := aa) (δ := pv 1) (of_one g).1 (of_one g).2.1 (Ve_w e) (VO_w ..) (PN_w r (rb r)) (fun s hs => ?_) h (fun u v a b c d => ?_) (fun x => le_rfl) fun x => ?_
  --> s : ℝ;  hs : s > 0  ⊢ 0 ≤ aa s
  · have := (pw H.P (sqrt_pos.2 hs)).g; rw [sq_sqrt hs.le] at this; unfold aa; /-> this : eb 0 s ≤ pv 0  ⊢ 0 ≤ 0.999919 * (pv 0 - eb 0 s) -/ linarith
  --> g : agok al ka c✝ m d✝ = 1;  u v : (Fin 6 → Space) → ℝ;  a : Test u;  b : Test v;  c : Pauli 3 u
  --> d : Pauli 3 v  ⊢ 0 ≤ ∫ (x : Config 6), DN (rb r) 0 (PN r (rb r)) (PN r (rb r)) u v x
  · simpa [hh, hr] using nbody H (e := r) (B := rb r) (by omega) (by interval_cases r <;> norm_num [rb]) a b c d (by omega)
  --> x : Config 6  ⊢ PN r (rb r) x ≤ MM.potential x - e + pv 1 - ∑ i, aa (‖x i‖ ^ 2)
  · have k (y) : xp r (rb r) y = 0.999919*(0.078+pv 0)-aa (‖y‖^2) := by interval_cases r <;> simp [xp, Po, Vg_eq, hq, hc0, hc1, hc2, qp, rb, aa] <;> ring
    simp only [PN, k, hq, hr, if_true, Fin.sum_univ_six, add_zero]; linarith [F.2.2.2.2.2.2.1]
lemma t0 : Test (fun _ => 0 : (Config 6 → ℝ)) := ⟨contDiff_const, .zero⟩
lemma p0 : Pauli 3 (fun _ => 0 : (Config 6 → ℝ)) := by intro i j; /-> i j : Fin 6  ⊢ i ≠ j → (↑i < 3 ↔ ↑j < 3) → ∀ (x : Fin 6 → Space), (fun x => 0) (x ∘ ⇑(Equiv.swap i j)) = -(fun x => 0) x -/ simp
lemma DN_sub {u v : (Config 6 → ℝ)} (hu : Test u) (hv : Test v) (B e) : ∫ x, DN B 0 (fun x => MM.potential x-e) (fun x => MM.potential x-e) u v x = (∫ x, DN B 0 MM.potential MM.potential u v x)-e*∫ x, u x^2+v x^2 := by
  rw [← integral_const_mul, ← integral_sub (DN_i MM_w MM_w hu hv ..) (by fun_prop)]; icon x; simp only [DN]; /-> x : Config 6  ⊢ ∑ i, kn B 0 u v i x + (MM.potential x - e) * u x ^ 2 + (MM.potential x - e) * v x ^ 2 = ∑ i, kn B 0 u v i x + MM.potential x * u x ^ 2 + MM.potential x * v x ^ 2 - e * (u x ^ 2 + v x ^ 2) -/ ring
lemma DN_re (u : (Config 6 → ℝ)) : ∫ x, DN 0 0 MM.potential MM.potential u (fun _ => 0) x = MM.energy u := by
  icon x; /-> x : Config 6  ⊢ … = (fun x => kinetic MM.mass u x + MM.potential x * u x ^ 2) x -/ simp [DN, kn, kinetic_eq, gradSqOf, pd_const, show ∀ i, MM.mass i = 1 from fun _ => rfl]
lemma lowNN (H : All) (F : Fi.Facts) (U : MM.groundEnergy<pv 2) : NN 0.0068 fun x => MM.potential x-(MM.groundEnergy-pv 14) := by
  have ⟨⟨b0,s1,l0⟩,g1,g2,_,f1,f2,_⟩ := F
  --> b0 : 0 < pv 3;  s1 : sS ^ 2 ≤ 1;  l0 : 0 ≤ pv 14
  --> g1 : agok (pv 7) (pv 8) (sS ^ 2 * 0.999919 * pv 3 ^ 2 / 2) (sS ^ 2 * 0.999919) (pv 9) = 1
  --> g2 : agok (pv 7) (pv 8) 0 0 (pv 10) = 1;  left✝ : agok (pv 11) (pv 12) (68e-4 ^ 2 / 8) 0 (pv 13) = 1
  --> f1 : sS ^ 2 * (pv 2 + pv 5 + OC + 6 * 0.999919 * hc0 2) + 6 * pv 9 ≤ pv 14
  --> f2 : pv 2 + pv 6 + OC + 6 * 0.999919 * 7e-2 + 6 * pv 10 ≤ pv 14
  --> right✝ : pv 2 + pv 4 + OC + 6 * 0.999919 * (78e-3 + pv 0) ≤ pv 1 ∧ True
  refine untilt H F (r := 1) (by simp) g1 (by linarith) ?_
  --> ⊢ NN (rb 1) (VO (pv 7) (pv 8) (MM.groundEnergy - pv 14))
  change NN 0.0068 _
  --> ⊢ NN 68e-4 (VO (pv 7) (pv 8) (MM.groundEnergy - pv 14))
  refine parity (VO_w ..) (fun x => ?_) fun u v hu hv pu pv' o => ?_
  --> x : Config 6
  --> ⊢ VO (pv 7) (pv 8) (MM.groundEnergy - pv 14) ((RS univ) x) = VO (pv 7) (pv 8) (MM.groundEnergy - pv 14) x
  · have k (x y) : ‖R1 x-ce y‖ = ‖x-ce y‖ := by rw [← sq_eq_sq₀ (norm_nonneg _) (norm_nonneg _), dsq, dsq]; /-> ⊢ (R1 x).ofLp 0 ^ 2 + ((R1 x).ofLp 1 - y) ^ 2 + (R1 x).ofLp 2 ^ 2 = x.ofLp 0 ^ 2 + (x.ofLp 1 - y) ^ 2 + x.ofLp 2 ^ 2 -/ simp [R1_a]
    simp only [VO, pot_eq, VC, RS_a, mem_univ, if_true, k, ← map_sub, LinearIsometryEquiv.norm_map]
  --> u v : (Fin 6 → Space) → ℝ;  hu : Test u;  hv : Test v;  pu : Pauli 3 u;  pv' : Pauli 3 v
  --> o : ∀ (x : Config 6), v ((RS univ) x) = -v x
  --> ⊢ 0 ≤ ∫ (x : Config 6), DN 68e-4 0 … (VO (pv 7) (pv 8) (MM.groundEnergy - pv 14)) u v x
  have ts : Test fun x => sS*u x := by fun_prop
  have a := nbody H (e := 2) (B := 0) (by simp) (by norm_num) ts hv (pauli_sm pu _) pv' fun _ => o
  --> a : 0 ≤ ∫ (x : Config 6), DN 0 (0.999919 * (rb 2 - 0)) (PN (hh 2 0) 0) (PN (hh 2 1) 0) (fun x => sS * u x) v x
  change 0 ≤ ∫ x, DN 0 (0.999919*(pv 3-0)) (PN 2 0) (PN 3 0) _ _ x at a
  --> a : 0 ≤ ∫ (x : Config 6), DN 0 (0.999919 * (pv 3 - 0)) (PN 2 0) (PN 3 0) (fun x => sS * u x) v x
  refine comb (DN_i (PN_w ..) (PN_w ..) ts hv ..) (DN_i (Ve_w MM.groundEnergy) (Ve_w MM.groundEnergy) hu t0 0 0) (DN_i (VO_w ..) (VO_w ..) hu hv ..) a ?_ (sub_nonneg.2 s1) fun x => ?_
  --> ⊢ 0 ≤ ∫ (x : Config 6), DN 0 0 (fun x => MM.potential x - MM.groundEnergy) (fun x => MM.potential x - MM.groundEnergy) u (fun x => 0) x
  · rw [DN_sub hu t0, DN_re]; /-> ⊢ 0 ≤ MM.energy u - MM.groundEnergy * ∫ (x : Config 6), u x ^ 2 + 0 ^ 2 -/ simpa using (regular_molecule 6 3 nuclei).le_groundEnergy_iff.1 le_rfl u hu pu
  --> x : Config 6
  --> ⊢ DN 0 (0.999919 * (pv 3 - 0)) (PN 2 0) (PN 3 0) (fun x => sS * u x) v x + (1 - sS ^ 2) * DN 0 0 (fun x => MM.potential x - MM.groundEnergy) (fun x => MM.potential x - MM.groundEnergy) u (fun x => 0) x ≤ …
  have sb : sS*(0.999919*pv 3) = 0.0068 := div_mul_cancel₀ _ (by positivity)
  have k := sum_le_sum fun i (_ : i ∈ univ) => show kn 0 (0.999919*(pv 3-0)) (fun x => sS*u x) v i x+(1-sS^2)*kn 0 0 u (fun _ => 0) i x ≤ kn 0.0068 0 u v i x by
    have z : 0 ≤ (x i 0^2+x i 1^2)*(u x^2+v x^2) := by positivity
    have := congrArg (·*cr u v i x) sb
    --> this : sS * (0.999919 * pv 3) * cr u v i x = 68e-4 * cr u v i x
    simp only [kn, cr, gradSqOf, pd_const_mul, pd_const, Fin.sum_univ_three] at this ⊢; /-> this : sS * (0.999919 * pv 3) * ((u x * ((x i).ofLp 0 * pd (unitOf i 1) v x - (x i).ofLp 1 * pd (unitOf i 0) v x) - v x * ((x i).ofLp 0 * pd (unitOf i 1) u x - (x i).ofLp 1 * pd (unitOf i 0) u x)) / 2) = 68e-4 * ((u x * ((x i).ofLp 0 * pd (unitOf i 1) v x - (x i).ofLp 1 * pd (unitOf i 0) v x) - v x * ((x i).ofLp 0 * pd (unitOf i 1) u x - (x i).ofLp 1 * pd (unitOf i 0) u x)) / 2)  ⊢ (long) -/ linarith
  --> k : ∑ i, (kn 0 (0.999919 * (pv 3 - 0)) (fun x => sS * u x) v i x + (1 - sS ^ 2) * kn 0 0 u (fun x => 0) i x) ≤ ∑ i, kn 68e-4 0 u v i x
  simp only [sum_add_distrib, ← mul_sum] at k
  --> k : ∑ x_1, kn 0 (0.999919 * (pv 3 - 0)) (fun x => sS * u x) v x_1 x + (1 - sS ^ 2) * ∑ i, kn 0 0 u (fun x => 0) i x ≤ ∑ i, kn 68e-4 0 u v i x
  have k1 := sum_le_sum fun i (_ : i ∈ univ) => agm g1 (sq_nonneg ‖x i‖)
  --> k1 : ∑ i, (sS ^ 2 * 0.999919 * pv 3 ^ 2 / 2 * ‖x i‖ ^ 2 + sS ^ 2 * 0.999919 * eb 1 (‖x i‖ ^ 2) - pv 9) ≤ ∑ i, Om (pv 7) (pv 8) (‖x i‖ ^ 2)
  have k2 := sum_le_sum fun i (_ : i ∈ univ) => agm g2 (sq_nonneg ‖x i‖)
  --> k2 : ∑ i, (0 * ‖x i‖ ^ 2 + 0 * eb 1 (‖x i‖ ^ 2) - pv 10) ≤ ∑ i, Om (pv 7) (pv 8) (‖x i‖ ^ 2)
  have x2 (y) : xp 2 0 y = 0.999919*(hc0 2+pv 3^2/2*‖y‖^2+eb 1 (‖y‖^2)) := by simp [xp, Po, Vg_eq, hq, hc1, hc2, qp, nsq]; /-> ⊢ 0.999919 * (-g3 kU y / 0.999919 + eb 1 (y.ofLp 0 ^ 2 + y.ofLp 1 ^ 2 + y.ofLp 2 ^ 2) + (hc0 2 + pv 3 ^ 2 / 2 * (y.ofLp 0 ^ 2 + y.ofLp 1 ^ 2) + pv 3 ^ 2 / 2 * y.ofLp 2 ^ 2)) + g3 kU y = 0.999919 * (hc0 2 + pv 3 ^ 2 / 2 * (y.ofLp 0 ^ 2 + y.ofLp 1 ^ 2 + y.ofLp 2 ^ 2) + eb 1 (y.ofLp 0 ^ 2 + y.ofLp 1 ^ 2 + y.ofLp 2 ^ 2)) -/ ring
  have x3 (y) : xp 3 0 y = 0.999919*0.07 := by simp [xp, Po, Vg_eq, hq, hc0, hc1, hc2, qp]; /-> ⊢ 0.999919 * (-g3 kU y / 0.999919 + 7e-2) + g3 kU y = 0.999919 * 7e-2 -/ ring
  have q1 : sS^2*PN 2 0 x+(1-sS^2)*(MM.potential x-MM.groundEnergy) ≤ VO (pv 7) (pv 8) (MM.groundEnergy-pv 14) x := by
    simp only [PN, VO, x2, Fin.sum_univ_six, show 4+hq 2 = 5 from rfl] at k1 ⊢; linarith [mul_le_mul_of_nonneg_left U.le (sq_nonneg sS)]
  have q2 : PN 3 0 x ≤ VO (pv 7) (pv 8) (MM.groundEnergy-pv 14) x := by
    simp only [PN, VO, x3, Fin.sum_univ_six, show 4+hq 3 = 6 from rfl] at k2 ⊢; /-> ⊢ MM.potential x + (0.999919 * 7e-2 + 0.999919 * 7e-2 + 0.999919 * 7e-2 + 0.999919 * 7e-2 + 0.999919 * 7e-2 + 0.999919 * 7e-2 + OC + pv 6) ≤ MM.potential x - (MM.groundEnergy - pv 14) + (Om (pv 7) (pv 8) (‖x 0‖ ^ 2) + Om (pv 7) (pv 8) (‖x 1‖ ^ 2) + Om (pv 7) (pv 8) (‖x 2‖ ^ 2) + Om (pv 7) (pv 8) (‖x 3‖ ^ 2) + Om (pv 7) (pv 8) (‖x 4‖ ^ 2) + Om (pv 7) (pv 8) (‖x 5‖ ^ 2)) -/ linarith
  simp only [DN]; /-> ⊢ ∑ i, kn 0 (0.999919 * (pv 3 - 0)) (fun x => sS * u x) v i x + PN 2 0 x * (sS * u x) ^ 2 + PN 3 0 x * v x ^ 2 + (1 - sS ^ 2) * (∑ i, kn 0 0 u (fun x => 0) i x + (MM.potential x - MM.groundEnergy) * u x ^ 2 + (MM.potential x - MM.groundEnergy) * 0 ^ 2) ≤ ∑ i, kn 68e-4 0 u v i x + VO (pv 7) (pv 8) (MM.groundEnergy - pv 14) x * u x ^ 2 + VO (pv 7) (pv 8) (MM.groundEnergy - pv 14) x * v x ^ 2 -/ linarith [mul_le_mul_of_nonneg_right q1 (sq_nonneg (u x)), mul_le_mul_of_nonneg_right q2 (sq_nonneg (v x))]
def ME : Set ℝ := {E | ∃ ψ : Config 6 → ℂ, ContDiff ℝ (⊤:ℕ∞) ψ ∧ HasCompactSupport ψ ∧ Pauli 3 (fun x => (ψ x).re) ∧ Pauli 3 (fun x => (ψ x).im) ∧ (∫ x, ‖ψ x‖^2) = 1 ∧ E = ∫ x, DN 0.0068 0 MM.potential MM.potential (fun x => (ψ x).re) (fun x => (ψ x).im) x}
lemma cn (z : ℂ) : ‖z‖^2 = z.re^2+z.im^2 := by rw [Complex.sq_norm, Complex.normSq_apply]; ring
lemma EB_eq : energyInField 0.0068 6 3 nuclei = sInf ME := by
  rw [energyInField, show (0.0068:ℝ)*((3:ℕ)-(6:ℕ)/2) = 0 by norm_num, add_zero, Particles.magneticEnergy, ME]
  congr 1; ext E; refine exists_congr fun ψ => and_congr_right fun c => and_congr_right fun _ => and_congr_right fun _ => and_congr_right fun _ => and_congr_right fun _ => Eq.congr_right ?_
  --> E : ℝ;  ψ : (Fin 6 → Space) → ℂ;  c : ContDiff ℝ (↑⊤) ψ;  x✝³ : HasCompactSupport ψ
  --> x✝² : (molecule 6 3 nuclei).Allowed fun x => (ψ x).re
  --> x✝¹ : (molecule 6 3 nuclei).Allowed fun x => (ψ x).im;  x✝ : ∫ (x : Fin 6 → Space), ‖ψ x‖ ^ 2 = 1
  --> ⊢ ∫ (x : Fin 6 → Space), ∑ i, ∑ k, ‖(fderiv ℝ ψ x) (Pi.single i (EuclideanSpace.single k 1)) + Complex.I * ↑(!₂[-68e-4 * (x i).ofLp 1 / 2, 68e-4 * (x i).ofLp 0 / 2, 0].ofLp k) * ψ x‖ ^ 2 / (2 * (molecule 6 3 nuclei).mass i) + (molecule 6 3 nuclei).potential x * ‖ψ x‖ ^ 2 = ∫ (x : Config 6), DN 68e-4 0 MM.potential MM.potential (fun x => (ψ x).re) (fun x => (ψ x).im) x
  icon x
  --> x : Fin 6 → Space  ⊢ (fun x => …) x = …
  have d := (c.differentiable (by simp) x).hasFDerivAt
  --> d : HasFDerivAt ψ (fderiv ℝ ψ x) x
  have a (w) : pd w (fun x => (ψ x).re) x = (fderiv ℝ ψ x w).re := congrArg (· w) (Complex.reCLM.hasFDerivAt.comp x d).fderiv
  have b (w) : pd w (fun x => (ψ x).im) x = (fderiv ℝ ψ x w).im := congrArg (· w) (Complex.imCLM.hasFDerivAt.comp x d).fderiv
  simp only [DN, cn, add_assoc, ← mul_add]; congr 1; scon i hi
  --> i : Fin 6;  hi : i ∈ univ
  --> ⊢ ∑ x_1, (((fderiv ℝ ψ x) (Pi.single i (EuclideanSpace.single x_1 1)) + Complex.I * ↑(![-68e-4 * (x i).ofLp 1 / 2, 68e-4 * (x i).ofLp 0 / 2, 0] x_1) * ψ x).re ^ 2 + ((fderiv ℝ ψ x) (Pi.single i (EuclideanSpace.single x_1 1)) + Complex.I * ↑(![-68e-4 * (x i).ofLp 1 / 2, 68e-4 * (x i).ofLp 0 / 2, 0] x_1) * ψ x).im ^ 2) / (2 * (molecule 6 3 nuclei).mass i) = kn 68e-4 0 (fun x => (ψ x).re) (fun x => (ψ x).im) i x
  simp only [kn, cr, gradSqOf, a, b, Fin.sum_univ_three, Complex.add_re, Complex.add_im, Complex.mul_re, Complex.mul_im, Complex.ofReal_re, Complex.ofReal_im, Complex.I_re, Complex.I_im, unitOf, unit, molecule, Matrix.cons_val]; ring
lemma final (H : All) (F : Fi.Facts) (U : MM.groundEnergy<pv 2) : -pv 14 ≤ quantity ∧ quantity ≤ 6*pv 13 := by
  have R := regular_molecule 6 3 nuclei
  --> R : Regular (molecule 6 3 nuclei)
  have lb : ∀ E ∈ ME, MM.groundEnergy-pv 14 ≤ E := by
    rintro _ ⟨ψ,c,s,a,b,n,rfl⟩
    --> ψ : Config 6 → ℂ;  c : ContDiff ℝ (↑⊤) ψ;  s : HasCompactSupport ψ;  a : Pauli 3 fun x => (ψ x).re
    --> b : Pauli 3 fun x => (ψ x).im;  n : ∫ (x : Config 6), ‖ψ x‖ ^ 2 = 1
    --> ⊢ MM.groundEnergy - pv 14 ≤ ∫ (x : Config 6), DN 68e-4 0 MM.potential MM.potential (fun x => (ψ x).re) (fun x => (ψ x).im) x
    have tu : Test fun x => (ψ x).re := ⟨Complex.reCLM.contDiff.comp c, s.comp_left Complex.zero_re⟩
    have tv : Test fun x => (ψ x).im := ⟨Complex.imCLM.contDiff.comp c, s.comp_left Complex.zero_im⟩
    have := lowNN H F U _ _ tu tv a b; simp only [cn] at n; rw [DN_sub tu tv, n] at this; /-> this : 0 ≤ (∫ (x : Config 6), DN 68e-4 0 MM.potential MM.potential (fun x => (ψ x).re) (fun x => (ψ x).im) x) - (MM.groundEnergy - pv 14) * 1;  n : ∫ (x : Config 6), (ψ x).re ^ 2 + (ψ x).im ^ 2 = 1 -/ linarith
  have mem {u : (Config 6 → ℝ)} (t : Test u) (p : Pauli 3 u) (n : ∫ x, u x^2 = 1) : (∫ x, DN 0.0068 0 MM.potential MM.potential u (fun _ => 0) x) ∈ ME :=
    ⟨fun x => (u x : ℂ), Complex.ofRealCLM.contDiff.comp t.1, t.2.comp_left Complex.ofReal_zero, p, p0, by simpa using n, rfl⟩
  --> mem : ∀ {u : Config 6 → ℝ}, Test u → Pauli 3 u → ∫ (x : Config 6), u x ^ 2 = 1 → ∫ (x : Config 6), DN 68e-4 0 MM.potential MM.potential u (fun x => 0) x ∈ ME
  have ne : ME.Nonempty := by
    by_contra z
    --> z : ¬ME.Nonempty  ⊢ False
    linarith [(R.le_groundEnergy_iff_states (E := MM.groundEnergy+1)).2 fun u h => (z ⟨_, mem ⟨h.1,h.2.1⟩ h.2.2.1 h.2.2.2⟩).elim]
  rw [quantity, EB_eq]; refine ⟨by linarith [le_csInf ne lb], ?_⟩
  --> ⊢ sInf ME - (molecule 6 3 nuclei).groundEnergy ≤ 6 * pv 13
  have ub {u : (Config 6 → ℝ)} (t : Test u) (p : Pauli 3 u) : 0 ≤ ∫ x, DN 0.0068 0 (fun x => MM.potential x-sInf ME) (fun x => MM.potential x-sInf ME) u (fun _ => 0) x := by
    rw [DN_sub t t0]
    --> ⊢ 0 ≤ (∫ (x : Config 6), DN 68e-4 0 MM.potential MM.potential u (fun x => 0) x) - sInf ME * ∫ (x : Config 6), u x ^ 2 + 0 ^ 2
    simpa using homog t (E := sInf ME) (F := fun u => ∫ x, DN 0.0068 0 MM.potential MM.potential u (fun _ => 0) x) (fun c => by
      --> c : ℝ
      --> ⊢ ∫ (x : Config 6), DN 68e-4 0 MM.potential MM.potential (fun x => c * u x) (fun x => 0) x = c ^ 2 * ∫ (x : Config 6), …
      rw [← integral_const_mul]; icon x; simp only [DN, kn, cr, gradSqOf, pd_const_mul, pd_const, Fin.sum_univ_three, Fin.sum_univ_six]; /-> x : Config 6  ⊢ (long) -/ ring)
      fun c n => csInf_le ⟨_,lb⟩ (mem (by fun_prop) (pauli_sm p c) n)
  --> ub : ∀ {u : Config 6 → ℝ}, Test u → Pauli 3 u → 0 ≤ ∫ (x : Config 6), DN 68e-4 0 (fun x => MM.potential x - sInf ME) (fun x => MM.potential x - sInf ME) u (fun x => 0) x
  have g := F.2.2.2.1
  --> g : agok (pv 11) (pv 12) (68e-4 ^ 2 / 8) 0 (pv 13) = 1
  obtain ⟨e,he⟩ : ∃ e, e = min (sInf ME-6*pv 13) (pv 2) := ⟨_,rfl⟩
  have N : NN 0 _ := untilt H F (r := 0) (e := e) (by simp) g (he ▸ min_le_right ..) fun u v hu hv pu pv' => by
    --> u v : (Fin 6 → Space) → ℝ;  hu : Test u;  hv : Test v;  pu : Pauli 3 u;  pv' : Pauli 3 v
    --> ⊢ 0 ≤ ∫ (x : Config 6), DN (rb 0) 0 (VO (pv 11) (pv 12) e) (VO (pv 11) (pv 12) e) u v x
    change 0 ≤ ∫ x, DN 0 _ _ _ _ _ x
    --> ⊢ 0 ≤ ∫ (x : Config 6), DN 0 0 (VO (pv 11) (pv 12) e) (VO (pv 11) (pv 12) e) u v x
    refine comb (DN_i (Ve_w _) (Ve_w _) hu t0 ..) (DN_i (Ve_w _) (Ve_w _) hv t0 ..) (DN_i (VO_w ..) (VO_w ..) hu hv ..) (ub hu pu) (ub hv pv') zero_le_one fun x => ?_
    --> x : Config 6
    --> ⊢ DN 68e-4 0 (fun x => MM.potential x - sInf ME) (fun x => MM.potential x - sInf ME) u (fun x => 0) x + 1 * DN 68e-4 0 (fun x => MM.potential x - sInf ME) (fun x => MM.potential x - sInf ME) v (fun x => 0) x ≤ …
    have z : 0 ≤ u x^2+v x^2 := by positivity
    have k := sum_le_sum fun i (_ : i ∈ univ) => show kn 0.0068 0 u (fun _ => 0) i x+kn 0.0068 0 v (fun _ => 0) i x ≤ kn 0 0 u v i x+(Om (pv 11) (pv 12) (‖x i‖^2)+pv 13)*(u x^2+v x^2) by
      have := mul_le_mul_of_nonneg_right (agm g (sq_nonneg ‖x i‖)) z
      --> this : (68e-4 ^ 2 / 8 * ‖x i‖ ^ 2 + 0 * eb 1 (‖x i‖ ^ 2) - pv 13) * (u x ^ 2 + v x ^ 2) ≤ Om (pv 11) (pv 12) (‖x i‖ ^ 2) * (u x ^ 2 + v x ^ 2)
      simp only [kn, cr, gradSqOf, pd_const, Fin.sum_univ_three, nsq] at this ⊢; /-> this : (68e-4 ^ 2 / 8 * ((x i).ofLp 0 ^ 2 + (x i).ofLp 1 ^ 2 + (x i).ofLp 2 ^ 2) + 0 * eb 1 ((x i).ofLp 0 ^ 2 + (x i).ofLp 1 ^ 2 + (x i).ofLp 2 ^ 2) - pv 13) * (u x ^ 2 + v x ^ 2) ≤ Om (pv 11) (pv 12) ((x i).ofLp 0 ^ 2 + (x i).ofLp 1 ^ 2 + (x i).ofLp 2 ^ 2) * (u x ^ 2 + v x ^ 2)  ⊢ (long) -/ linarith [mul_nonneg (sq_nonneg (x i 2)) z]
    --> k : ∑ i, (kn 68e-4 0 u (fun x => 0) i x + kn 68e-4 0 v (fun x => 0) i x) ≤ ∑ i, (kn 0 0 u v i x + (Om (pv 11) (pv 12) (‖x i‖ ^ 2) + pv 13) * (u x ^ 2 + v x ^ 2))
    have := mul_le_mul_of_nonneg_right (he.trans_le (min_le_left ..)) z
    --> this : e * (u x ^ 2 + v x ^ 2) ≤ (sInf ME - 6 * pv 13) * (u x ^ 2 + v x ^ 2)
    simp only [DN, VO, Fin.sum_univ_six] at k ⊢; linarith
  --> N : NN 0 fun x => MM.potential x - e
  have : e ≤ MM.groundEnergy := R.le_groundEnergy_iff.2 fun u t p => by
    --> u : (Fin 6 → Space) → ℝ;  t : Test u;  p : (molecule 6 3 nuclei).Allowed u
    --> ⊢ e * ∫ (x : Fin 6 → Space), u x ^ 2 ≤ (molecule 6 3 nuclei).energy u
    have := N u _ t t0 p p0; rw [DN_sub t t0, DN_re] at this; /-> this : 0 ≤ MM.energy u - e * ∫ (x : Config 6), u x ^ 2 + 0 ^ 2 -/ simpa using this
  rw [he, min_le_iff] at this; /-> this : sInf ME - 6 * pv 13 ≤ MM.groundEnergy ∨ pv 2 ≤ MM.groundEnergy -/ rcases this with h|h <;> linarith
end BH
end
end

-- Module Main
def Main.Facts : Prop :=
  (((Numerics.«pv» (14 : ℕ)) ≤ (0.00231961 : ℝ)) ∧ (((6 : ℝ) * (Numerics.«pv» (13 : ℕ))) < (0.00060911 : ℝ))) ∧
  True
theorem Facts.Er (h : _root_.Facts) : Er.Facts :=
  ⟨h.1, h.2.1, trivial⟩
theorem Facts.Pw (h : _root_.Facts) : Pw.Facts := …  -- left out, as it's much like another proof
theorem Facts.Ta (h : _root_.Facts) : Ta.Facts :=
  ⟨h.2.2.2.2.2.2.2.2.2.2.2.2.2.1, h.2.2.2.2.2.2.2.2.2.2.2.2.2.2.1, trivial⟩
theorem Facts.Ba (h : _root_.Facts) : Ba.Facts :=
  ⟨h.2.2.2.2.2.2.2.2.2.2.2.2.2.2.2.1, h.2.2.2.2.2.2.2.2.2.2.2.2.2.2.2.2.1, h.2.2.2.2.2.2.2.2.2.2.2.2.2.2.2.2.2.1, h.2.2.2.2.2.2.2.2.2.2.2.2.2.2.2.2.2.2.1, trivial⟩
theorem Facts.Gr (h : _root_.Facts) : Gr.Facts :=
  ⟨h.2.2.2.2.2.2.2.2.2.2.2.2.2.2.2.2.2.2.2.1, trivial⟩
theorem Facts.Ob (h : _root_.Facts) : Ob.Facts :=
  ⟨h.2.2.2.2.2.2.2.2.2.2.2.2.2.2.2.2.2.2.2.2.1, h.2.2.2.2.2.2.2.2.2.2.2.2.2.2.2.2.2.2.2.2.2.1, trivial⟩
theorem Facts.So (h : _root_.Facts) : So.Facts := …  -- left out, as it's much like another proof
theorem Facts.Et (h : _root_.Facts) : Et.Facts :=
  ⟨h.2.2.2.2.2.2.2.2.2.2.2.2.2.2.2.2.2.2.2.2.2.2.2.2.2.2.2.2.2.1, h.2.2.2.2.2.2.2.2.2.2.2.2.2.2.2.2.2.2.2.2.2.2.2.2.2.2.2.2.2.2.1, trivial⟩
theorem Facts.Up (h : _root_.Facts) : Up.Facts := …  -- left out, as it's much like another proof
theorem Facts.Fi (h : _root_.Facts) : Fi.Facts := …  -- left out, as it's much like another proof
theorem Facts.Main (h : _root_.Facts) : Main.Facts := …  -- left out, as it's much like another proof
section
theorem main : Facts → Claim (-0.00231961) ∧ ¬Claim (0.00060911) := by
  intro h
  --> h : Facts
  have a := BH.final ⟨h.Pw, h.Ta, h.Gr, h.Ob, h.Er, h.Ba, h.So⟩ h.Fi (BH.upper h.Pw h.Et h.Up)
  --> a : -Numerics.pv 14 ≤ quantity ∧ quantity ≤ 6 * Numerics.pv 13
  have b := h.Main.1
  --> b : Numerics.pv 14 ≤ 231961e-8 ∧ 6 * Numerics.pv 13 < 60911e-8
  unfold Claim
  --> ⊢ -231961e-8 ≤ quantity ∧ ¬60911e-8 ≤ quantity
  exact ⟨by linarith [a.1, b.1], by linarith [a.2, b.2]⟩
end
```
